# Saturation field of a frustrated ferromagnetic chain: bounds proved in Lean

## Problem

I want a rigorous lower bound on minus the saturation field of the frustrated ferromagnetic spin-1/2 chain, the model of edge-sharing copper oxide chains, which has a spin nematic phase just below that field. The Hamiltonian is H = Σᵢ (−Sᵢ·Sᵢ₊₁ + J₂ Sᵢ·Sᵢ₊₂) − h Σᵢ Sᵢᶻ with J₂ = 0.8, in units of the ferromagnetic exchange. The saturation field is the least h at which the state with all spins up is a ground state, on a ring in the limit of many sites. So a bound b says that no state lies below that one in the field h = −b. The known value, from the exact energy of a bound pair of magnons, is -0.877777778.

## Result

The exact value is -0.87777777777777777777777777777777777777777777777777777777777777777777777777777… The proved lower and upper bounds agree to 799999 decimal places. The bounds differ by 1.1e-800000 of the size of the lower one. The known value quoted above is only approximate.

## The claim in Lean 4

```lean
import Mathlib

open scoped Matrix

/-- The exchange between second neighbours. Between nearest neighbours it is -1. -/
noncomputable def secondNeighbour : ℝ := 0.8

/-- Operators on spins 1/2 at the sites `Λ`. In a basis state each spin is up (0) or down (1). -/
abbrev Operator (Λ : Type) := Matrix (Λ → Fin 2) (Λ → Fin 2) ℂ

/-- The x, y and z components of one spin. -/
noncomputable def spinMatrix : Fin 3 → Matrix (Fin 2) (Fin 2) ℂ :=
  ![!![0, 1 / 2; 1 / 2, 0], !![0, -Complex.I / 2; Complex.I / 2, 0], !![1 / 2, 0; 0, -1 / 2]]

/-- Component `a` of the spin at site `x`. -/
noncomputable def spin {Λ : Type} [Fintype Λ] [DecidableEq Λ] (a : Fin 3) (x : Λ) : Operator Λ :=
  .of fun s t => if ∀ y, y ≠ x → s y = t y then spinMatrix a (s x) (t x) else 0

/-- The scalar product of the spins at `x` and `y`. -/
noncomputable def exchange {Λ : Type} [Fintype Λ] [DecidableEq Λ] (x y : Λ) : Operator Λ :=
  ∑ a, spin a x * spin a y

/-- The Hamiltonian of a ring of `L` spins in a magnetic field. -/
noncomputable def hamiltonian (L : ℕ) [NeZero L] (field : ℝ) : Operator (ZMod L) :=
  ∑ x, (-exchange x (x + 1) + secondNeighbour • exchange x (x + 2) - field • spin 2 x)

/-- The energy of the state with all spins up. -/
noncomputable def saturatedEnergy (L : ℕ) (field : ℝ) : ℝ :=
  L * ((secondNeighbour - 1) / 4 - field / 2)

/-- `ψ` is a normalised state, given by its amplitude on each basis state. -/
def IsState {B : Type} [Fintype B] (ψ : B → ℂ) : Prop :=
  ∑ s, ‖ψ s‖ ^ 2 = 1

/-- The mean of the operator `A` in the state `ψ`. -/
noncomputable def mean {B : Type} [Fintype B] (A : Matrix B B ℂ) (ψ : B → ℂ) : ℝ :=
  (star ψ ⬝ᵥ A *ᵥ ψ).re

/-- In the field `-bound`, on every large enough ring, no state lies below that with all spins up. -/
def Claim (bound : ℝ) : Prop :=
  ∀ᶠ L : ℕ in Filter.atTop, ∀ [NeZero L], ∀ ψ, IsState ψ →
    saturatedEnergy L (-bound) ≤ mean (hamiltonian L (-bound)) ψ
```

## Numerical facts

These assertions were checked in ball arithmetic. The proof assumes them, as the proposition `Facts` about exact real numbers, with their definitions in the namespace `Numerics`. A body of `...` stands for an array in the certificate.

```python
bits = 256
# Two magnons between two frozen ones. All energies are multiplied by the integer j1, so that nothing is rounded
# in the one block that is singular. See solver/README.md for the argument.
def size(i: Nat) -> Nat: ...
def limb(i: Nat, k: Nat) -> Real: ...
def transfer(a: Nat, b: Nat, s: Nat, t: Nat) -> Real: ...
def cut(i: Nat, z: Nat, k: Nat) -> Real: ...

B = size(0)      # pairs up to this separation are treated numerically
width = size(1)  # positions of the pair in one block
I = size(2)      # after this many blocks, the left wall is out of sight
Z = size(3)      # from this distance on, the right wall is out of sight
W = B + 2
dim = (width + 2) * W
assert 2 <= B and 1 <= width and 1 <= I and B + 4 <= width * I and 2 * B + 7 <= Z

@table(size(4))
def big(i: Nat) -> Real:
    return sum(limb(i, k) * real(2) ** (32 * k) for k in range(size(5)))

# One magnon has the energy density  mu (g1 f(x-1) - g0 f(x) + g1 f(x+1))^2 + gap f(x)^2.
mu = big(0)
g0 = big(1)
g1 = big(2)
gap = big(3)
j1 = 4 * mu * g0 * g1
j2 = 2 * mu * g1 ** 2
field = mu * (2 * g1 ** 2 + g0 ** 2) + gap - j1 + j2
assert 0 < mu and 0 < gap and 0 < j1
assert 5 * j2 == 4 * j1 and 90 * field == 79 * j1

# The tail: test fields in four rows, which then go on geometrically with the ratio -num/den.
num = big(4)
den = big(5)

def test(r: Nat, m: Nat) -> Real:
    return big(6 + 2 * r + m) if r < 2 else -(big(6 + 2 * (r - 2) + m) * num / den)

C0 = big(10)
K0 = big(11)
K1 = big(12)

def defect(r: Nat) -> Real:
    return g1 * (test(r, 1) + test(r + 2, 1)) - g0 * (test(r + 1, 0) + test(r + 1, 1)) - g1 * test(r, 0) - g1 * test(r + 2, 0)

def cost0(r: Nat) -> Real:
    return (test(r + 1, 0) ** 2 + test(r + 1, 1) ** 2) / mu + defect(r) ** 2 / (2 * gap)

def cost1(r: Nat) -> Real:
    return (defect(r) * (g1 * test(r, 0) + g1 * test(r + 2, 0)) + 2 * (g1 * test(r, 0)) ** 2 + 2 * (g1 * test(r + 2, 0)) ** 2) / (2 * gap)

def cost2(r: Nat) -> Real:
    return 16 * (abs(g1 * test(r, 0)) + abs(g1 * test(r, 1)) + abs(g1 * test(r + 2, 0)) + abs(g1 * test(r + 2, 1)) + abs(-g0 * (test(r + 1, 0) + test(r + 1, 1)))) ** 2 / (2 * gap)

assert 0 <= C0 and 0 <= K0 and 0 <= K1
assert cost0(0) + cost0(1) + C0 * num ** 2 / den ** 2 <= C0
assert cost2(0) + cost2(1) + K1 * num ** 2 / den ** 2 <= K1
assert cost1(0) + cost1(1) + 3 * cost2(0) + 4 * cost2(1) + (K0 + 2 * K1) * num ** 2 / den ** 2 <= K0

# The share of a magnon's energy that goes to its neighbour at distance b, when the other is at distance a.
def stencil(s: Nat) -> Real:
    return -g0 if s == 1 else g1

def moved(a: Nat, b: Nat, s: Nat, t: Nat) -> Real:
    return j1 * transfer(a, b, s, t) if a <= B and b <= B else 0

def nearer(a: Nat, b: Nat) -> Real:
    return 1 if b < a else (1 / 2 if a == b else 0)

def contact(b: Nat) -> Real:
    return j2 - j1 / 2 if b == 1 else (j2 / 2 if b == 2 else 0)

def share(a: Nat, b: Nat, s: Nat, t: Nat) -> Real:
    return (nearer(a, b) * mu * stencil(s) * stencil(t) + (nearer(a, b) * gap + contact(b) if s == 1 and t == 1 else 0)
            + moved(a, b, s, t) - moved(b, a, 2 - s, 2 - t))

# A block starts x0 sites after the left wall and z sites before the right one.
# In the state (x1, b1), the magnons are x1 and x1 + b1 sites after its start.
def offset(m: Nat, s: Nat) -> Nat:
    return s if m == 0 else 1

def coefficient(x0: Nat, z: Nat, x: Nat, b: Nat, m: Nat, s: Nat, t: Nat) -> Real:
    return share(x0 + x + 1 if m == 0 else z - (x + b + 2), b + 1, s, t) if x + b + 2 < z else 0

def moves(x0: Nat, z: Nat, x1: Nat, b1: Nat, x2: Nat, b2: Nat) -> Real:
    return sum(sum(sum(coefficient(x0, z, x, b, m, s, t) if x2 == x + offset(m, t) and b2 == b + (2 - t) else 0
                       for t in range(3)) if b1 == b + (2 - s) else 0
                   for b in range(B)) if x1 == x + offset(m, s) else 0
               for x in range(width) for m in range(2) for s in range(3))

# The other terms all contain the amplitude of an adjacent pair: its hopping, and the bound on the tail.
stiff = K0 + K1 * B

def active(x0: Nat, z: Nat, b: Nat, x: Nat) -> Real:
    return 2 * g1 if b + 3 <= x0 + x and x + 2 * b + 3 <= z else 0

def pairhop(z: Nat, x: Nat) -> Real:
    return j2 / 2 if x + 3 < z else 0

def left(k: Nat) -> Nat:
    return 0 if k < 2 else (1 if k < 7 else 2)

def right(k: Nat) -> Nat:
    return 0 if k == 0 else (2 if k == 3 or k == 4 or k == 7 else 1)

def apart(k: Nat) -> Nat:
    return B if k == 4 or k == 5 else (B + 1 if k == 6 or k == 8 else 1)

def strength(x0: Nat, z: Nat, x: Nat, k: Nat) -> Real:
    return (-stiff if k == 0 else -(2 * stiff) if k == 1 else -stiff - C0 - pairhop(z, x) if k == 2
            else 2 * pairhop(z, x) if k == 3
            else active(x0, z, B + 1, x + 1) * test(1, 0) if k == 4
            else active(x0, z, B + 1, x + 1) * test(1, 1) if k == 5
            else -active(x0, z, B, x + 1) * test(0, 1) if k == 6
            else -pairhop(z, x) if k == 7
            else -active(x0, z, B, x + 2) * test(0, 0))

def others(x0: Nat, z: Nat, x1: Nat, x2: Nat, b2: Nat) -> Real:
    return sum(strength(x0, z, x, k) if x1 == x + left(k) and x2 == x + right(k) and b2 == apart(k) else 0
               for x in range(width) for k in range(9))

# Optional terms near the walls, which are paid for by forms with more magnons. The term t takes a pair of separation
# shape(t, 0) + 1 to one of separation shape(t, 2) + 1 that starts shape(t, 1) sites later.
# The place r says how many sites are empty before and after, and on which side the wall is.
def shape(t: Nat, k: Nat) -> Nat: ...
def quantity(i: Nat) -> Real: ...

def amount(i: Nat) -> Real:
    return j1 * quantity(i)

hops = size(6)
room = size(7) + 1
places = 2 * room * room

def reach(t: Nat) -> Nat:
    return max(shape(t, 0), shape(t, 1) + shape(t, 2)) + 1

def before(r: Nat) -> Nat:
    return r // 2 // room % room

def after(r: Nat) -> Nat:
    return r // 2 % room

def extent(t: Nat, r: Nat) -> Nat:
    return before(r) + reach(t) + after(r) + 1

def nearwall(x0: Nat, z: Nat, x: Nat, t: Nat) -> Real:
    return sum(amount(t * places + r)
               if before(r) < x0 + x and x + reach(t) + after(r) < z
               and ((r % 2 == 0 and before(r) + 1 == x0 + x) or (r % 2 == 1 and x + reach(t) + after(r) + 1 == z)) else 0
               for r in range(places))

def walls(x0: Nat, z: Nat, x1: Nat, b1: Nat, x2: Nat, b2: Nat) -> Real:
    return sum(sum(nearwall(x0, z, x, t) if x1 == x and x2 == x + shape(t, 1) else 0 for x in range(width))
               if b1 == shape(t, 0) + 1 and b2 == shape(t, 2) + 1 else 0 for t in range(hops))

# What one block passes to the next. The proof works for any function here.
def flux(i: Nat, z: Nat, x1: Nat, b1: Nat, x2: Nat, b2: Nat) -> Real:
    p = x1 * W + b1
    q = x2 * W + b2
    return (j1 * cut(i - 1, z, p * (p + 1) // 2 + q) if q <= p else 0) + (big(13 + q) if i == I and z == Z and p == 1 else 0)

def block(i: Nat, z: Nat, x1: Nat, b1: Nat, x2: Nat, b2: Nat) -> Real:
    return ((moves(width * i, z, x1, b1, x2, b2) if x1 <= x2 + 2 and x2 <= x1 + 2 and b1 <= b2 + 2 and b2 <= b1 + 2 else 0)
            + (others(width * i, z, x1, x2, b2) if b1 == 1 else 0)
            + walls(width * i, z, x1, b1, x2, b2)
            + (flux(i, min(z, Z), x1, b1, x2, b2) if x1 < 2 and x2 < 2 and 0 < i else 0)
            - (flux(min(i + 1, I), z - width, x1 - width, b1, x2 - width, b2) if width <= x1 and width <= x2 else 0))

def entry(i: Nat, z: Nat, p: Nat, q: Nat) -> Real:
    return (block(i, z, p // W, p % W, q // W, q % W)
            if (0 < i + p // W and 0 < p % W and p // W + p % W < z) and (0 < i + q // W and 0 < q % W and q // W + q % W < z)
            else (j1 if p == q else 0))

# Far from both walls, the bound pair is an exact null vector, so one of its components can be pinned.
pin = big(13 + 2 * W)

def null(p: Nat) -> Real:
    return big(14 + 2 * W + p % W) if p // W % 2 == 0 else -big(14 + 2 * W + p % W)

assert 0 < null(1)
assert all(pin * sum((entry(I, Z + width, p, q) + entry(I, Z + width, q, p)) * null(q) for q in range(dim)) == 0 for p in range(dim))
assert all(psd(dim, lambda p, q: entry(i, z, p, q) + (pin if p == 1 and q == 1 and i == I and z == Z + width else 0))
           for z in range(Z + width + 1) for i in range(I + 1))
assert room <= B + 2 and all(shape(t, 0) <= B and shape(t, 1) <= 2 and shape(t, 2) <= B for t in range(hops))
assert hops == 0
```

The certificate's arrays, by value or by size: size = [16, 4, 5, 39, 68, 4, 0, 0]; limb: 68 × 4; transfer: 17 × 17 × 3 × 3; cut: 5 × 40 × 666; shape = [[0, 0, 0]]; quantity = [0.0].

## Proof

Comments that start with `-->` or `/->` are Lean's own output: what is new in the first goal and its hypotheses before the next tactic, apart from very long entries. In them, … is a subterm that hasn't changed since that goal or hypothesis was last shown.

```lean
/-! ## The energy above saturation as a real quadratic form -/
namespace Sat
open Finset
section Spin
variable {Λ : Type} [Fintype Λ] [DecidableEq Λ]

noncomputable def hop (ψ : (Λ → Fin 2) → ℝ) (x y : Λ) : ℝ := ∑ s, (ψ s - ψ (s ∘ Equiv.swap x y)) ^ 2

noncomputable def occ (ψ : (Λ → Fin 2) → ℝ) (x : Λ) : ℝ := ∑ s, if s x = 1 then ψ s ^ 2 else 0

noncomputable def ringE {L : ℕ} [NeZero L] (J h : ℝ) (ψ : (ZMod L → Fin 2) → ℝ) : ℝ :=
  ∑ x, (hop ψ x (x + 1) / 4 - J * (hop ψ x (x + 2) / 4) + h * occ ψ x)

noncomputable def act {L : ℕ} [NeZero L] (J h : ℝ) (ψ : (ZMod L → Fin 2) → ℝ) (s : ZMod L → Fin 2) : ℝ :=
  ∑ x, ((ψ s - ψ (s ∘ Equiv.swap x (x + 1))) / 2 - J * ((ψ s - ψ (s ∘ Equiv.swap x (x + 2))) / 2)
    + h * if s x = 1 then ψ s else 0)

lemma spin_mulVec (a : Fin 3) (x : Λ) (ψ : (Λ → Fin 2) → ℂ) (s : Λ → Fin 2) :
    (spin a x *ᵥ ψ) s = ∑ k, spinMatrix a (s x) k * ψ (Function.update s x k) := by
  simp only [Matrix.mulVec, dotProduct, spin, Matrix.of_apply, ite_mul, zero_mul]
  rw [← sum_filter]
  symm
  refine sum_bij (fun k _ => Function.update s x k) ?_ ?_ ?_ ?_
  · intro k _
    simp +contextual
  · intro k _ l _ h
    simpa using congrFun h x
  · intro t ht
    refine ⟨t x, mem_univ _, ?_⟩
    rw [Function.update_eq_iff]
    simpa using ht
  · simp

lemma exchange_mulVec {x y : Λ} (h : x ≠ y) (ψ : (Λ → Fin 2) → ℂ) (s : Λ → Fin 2) :
    (exchange x y *ᵥ ψ) s = ψ (s ∘ Equiv.swap x y) / 2 - ψ s / 4 := …  -- left out, as it's proved elsewhere

lemma sum_swap (F : (Λ → Fin 2) → ℝ) (x y : Λ) : ∑ s : Λ → Fin 2, F (s ∘ Equiv.swap x y) = ∑ s, F s :=
  Fintype.sum_bijective (fun s : Λ → Fin 2 => s ∘ Equiv.swap x y)
    (Function.Involutive.bijective fun s => by funext z; simp) _ _ fun _ => rfl

lemma hop_eq (ψ : (Λ → Fin 2) → ℝ) (x y : Λ) :
    hop ψ x y / 4 = ∑ s, ψ s * ((ψ s - ψ (s ∘ Equiv.swap x y)) / 2) := by
  have h := sum_swap (fun s => ψ s ^ 2 / 4) x y
  --> h : ∑ s, ψ (s ∘ ⇑(Equiv.swap x y)) ^ 2 / 4 = ∑ s, ψ s ^ 2 / 4
  rw [← sub_eq_zero, ← sum_sub_distrib] at h
  --> h : ∑ x_1, (ψ (x_1 ∘ ⇑(Equiv.swap x y)) ^ 2 / 4 - ψ x_1 ^ 2 / 4) = 0
  rw [hop, sum_div, ← sub_eq_zero, ← sum_sub_distrib, ← h]
  --> ⊢ ∑ x_1, ((ψ x_1 - ψ (x_1 ∘ ⇑(Equiv.swap x y))) ^ 2 / 4 - ψ x_1 * ((ψ x_1 - ψ (x_1 ∘ ⇑(Equiv.swap x y))) / 2)) = ∑ x_1, (ψ (x_1 ∘ ⇑(Equiv.swap x y)) ^ 2 / 4 - ψ x_1 ^ 2 / 4)
  exact sum_congr rfl fun s _ => by ring

lemma occ_nonneg (ψ : (Λ → Fin 2) → ℝ) (x : Λ) : 0 ≤ occ ψ x :=
  sum_nonneg fun s _ => by positivity

lemma hop_nonneg (ψ : (Λ → Fin 2) → ℝ) (x y : Λ) : 0 ≤ hop ψ x y :=
  sum_nonneg fun s _ => by positivity

lemma hop_half (ψ : (Λ → Fin 2) → ℝ) (x y : Λ) :
    hop ψ x y = 2 * ∑ s, if s x = 1 ∧ s y = 0 then (ψ s - ψ (s ∘ Equiv.swap x y)) ^ 2 else 0 := by
  rw [two_mul]
  --> ⊢ hop ψ x y = (∑ s, …) + ∑ s, if s x = 1 ∧ s y = 0 then (ψ s - ψ (s ∘ ⇑(Equiv.swap x y))) ^ 2 else 0
  nth_rewrite 1 [← sum_swap _ x y]
  --> ⊢ hop ψ x y = (∑ s, if (s ∘ ⇑(Equiv.swap x y)) x = 1 ∧ (s ∘ ⇑(Equiv.swap x y)) y = 0 then (ψ (s ∘ ⇑(Equiv.swap x y)) - ψ ((s ∘ ⇑(Equiv.swap x y)) ∘ ⇑(Equiv.swap x y))) ^ 2 else 0) + …
  rw [hop, ← sum_add_distrib]
  --> ⊢ ∑ s, … = ∑ x_1, ((if (x_1 ∘ ⇑(Equiv.swap x y)) x = 1 ∧ (x_1 ∘ ⇑(Equiv.swap x y)) y = 0 then (ψ (x_1 ∘ ⇑(Equiv.swap x y)) - ψ ((x_1 ∘ ⇑(Equiv.swap x y)) ∘ ⇑(Equiv.swap x y))) ^ 2 else 0) + if x_1 x = 1 ∧ x_1 y = 0 then (ψ x_1 - ψ (x_1 ∘ ⇑(Equiv.swap x y))) ^ 2 else 0)
  refine sum_congr rfl fun s _ => ?_
  --> s : Λ → Fin 2;  x✝ : s ∈ univ
  --> ⊢ … = (if (s ∘ ⇑(Equiv.swap x y)) x = 1 ∧ (s ∘ ⇑(Equiv.swap x y)) y = 0 then (ψ (s ∘ ⇑(Equiv.swap x y)) - ψ ((s ∘ ⇑(Equiv.swap x y)) ∘ ⇑(Equiv.swap x y))) ^ 2 else 0) + if s x = 1 ∧ s y = 0 then (ψ s - ψ (s ∘ ⇑(Equiv.swap x y))) ^ 2 else 0
  have h1 : (s ∘ Equiv.swap x y) ∘ Equiv.swap x y = s := by funext z; /-> z : Λ  ⊢ ((s ∘ ⇑(Equiv.swap x y)) ∘ ⇑(Equiv.swap x y)) z = s z -/ simp
  rw [h1]
  --> ⊢ … = (if … then (ψ (s ∘ ⇑(Equiv.swap x y)) - ψ s) ^ 2 else 0) + …
  by_cases h : s x = s y
  --> h : s x = s y
  · have : s ∘ Equiv.swap x y = s := funext (Equiv.apply_swap_eq_self h)
    simp [this]
  --> h : ¬s x = s y
  · obtain ⟨a, b⟩ | ⟨a, b⟩ : (s x = 0 ∧ s y = 1) ∨ (s x = 1 ∧ s y = 0) := by omega
    · simp [a, b]; /-> ⊢ (ψ s - ψ (s ∘ ⇑(Equiv.swap x y))) ^ 2 = (ψ (s ∘ ⇑(Equiv.swap x y)) - ψ s) ^ 2 -/ ring
    · simp [a, b]

lemma hop_le (ψ : (Λ → Fin 2) → ℝ) (x y : Λ) : hop ψ x y ≤ 4 * (occ ψ x + occ ψ y) := by
  rw [hop_half, occ, occ, ← sum_swap (fun s => if s y = 1 then ψ s ^ 2 else 0) x y, ← sum_add_distrib,
    mul_sum, mul_sum]
  --> ⊢ (∑ i, 2 * if i x = 1 ∧ i y = 0 then (ψ i - ψ (i ∘ ⇑(Equiv.swap x y))) ^ 2 else 0) ≤ ∑ i, 4 * ((if i x = 1 then ψ i ^ 2 else 0) + if (i ∘ ⇑(Equiv.swap x y)) y = 1 then ψ (i ∘ ⇑(Equiv.swap x y)) ^ 2 else 0)
  refine sum_le_sum fun s _ => ?_
  --> s : Λ → Fin 2;  x✝ : s ∈ univ
  --> ⊢ (2 * if s x = 1 ∧ s y = 0 then (ψ s - ψ (s ∘ ⇑(Equiv.swap x y))) ^ 2 else 0) ≤ 4 * ((if s x = 1 then ψ s ^ 2 else 0) + if (s ∘ ⇑(Equiv.swap x y)) y = 1 then ψ (s ∘ ⇑(Equiv.swap x y)) ^ 2 else 0)
  by_cases a : s x = 1 <;> by_cases b : s y = 0 <;> simp [a, b] <;>
    nlinarith [sq_nonneg (ψ s + ψ (s ∘ Equiv.swap x y)), sq_nonneg (ψ s - ψ (s ∘ Equiv.swap x y))]

lemma ringE_eq {L : ℕ} [NeZero L] (J h : ℝ) (ψ : (ZMod L → Fin 2) → ℝ) :
    ringE J h ψ = ∑ s, ψ s * act J h ψ s := by
  simp only [ringE, act, hop_eq, occ, mul_sum, ← sum_sub_distrib, ← sum_add_distrib]
  --> ⊢ ∑ x, ∑ x_1, (ψ x_1 * ((ψ x_1 - ψ (x_1 ∘ ⇑(Equiv.swap x (x + 1)))) / 2) - J * (ψ x_1 * ((ψ x_1 - ψ (x_1 ∘ ⇑(Equiv.swap x (x + 2)))) / 2)) + h * if x_1 x = 1 then ψ x_1 ^ 2 else 0) = ∑ s, ∑ i, ψ s * ((ψ s - ψ (s ∘ ⇑(Equiv.swap i (i + 1)))) / 2 - J * ((ψ s - ψ (s ∘ ⇑(Equiv.swap i (i + 2)))) / 2) + h * if s i = 1 then ψ s else 0)
  rw [sum_comm]
  --> ⊢ ∑ y, ∑ x, (ψ y * ((ψ y - ψ (y ∘ ⇑(Equiv.swap x (x + 1)))) / 2) - J * (ψ y * ((ψ y - ψ (y ∘ ⇑(Equiv.swap x (x + 2)))) / 2)) + h * if y x = 1 then ψ y ^ 2 else 0) = …
  refine sum_congr rfl fun s _ => sum_congr rfl fun x _ => ?_
  --> s : ZMod L → Fin 2;  x✝¹ : s ∈ univ;  x : ZMod L;  x✝ : x ∈ univ
  --> ⊢ (ψ s * ((ψ s - ψ (s ∘ ⇑(Equiv.swap x (x + 1)))) / 2) - J * (ψ s * ((ψ s - ψ (s ∘ ⇑(Equiv.swap x (x + 2)))) / 2)) + h * if s x = 1 then ψ s ^ 2 else 0) = ψ s * ((ψ s - ψ (s ∘ ⇑(Equiv.swap x (x + 1)))) / 2 - J * ((ψ s - ψ (s ∘ ⇑(Equiv.swap x (x + 2)))) / 2) + h * if s x = 1 then ψ s else 0)
  split_ifs <;> ring

lemma cast_inj {L a b : ℕ} (ha : a < L) (hb : b < L) : (a : ZMod L) = b ↔ a = b := by
  rw [ZMod.natCast_eq_natCast_iff', Nat.mod_eq_of_lt ha, Nat.mod_eq_of_lt hb]

lemma ham_mulVec {L : ℕ} [NeZero L] (hL : 3 ≤ L) (h : ℝ) (ψ : (ZMod L → Fin 2) → ℂ) (s : ZMod L → Fin 2) :
    (hamiltonian L h *ᵥ ψ) s = saturatedEnergy L h * ψ s + act secondNeighbour h (fun t => (ψ t).re) s
      + Complex.I * act secondNeighbour h (fun t => (ψ t).im) s := by
  have h1 (x : ZMod L) : x ≠ x + 1 := by simpa using cast_inj (L := L) (a := 1) (b := 0) (by omega) (by omega)
  have h2 (x : ZMod L) : x ≠ x + 2 := by simpa using cast_inj (L := L) (a := 2) (b := 0) (by omega) (by omega)
  have h3 (x : ZMod L) : (spin 2 x *ᵥ ψ) s = ψ s / 2 - if s x = 1 then ψ s else 0 := by
    have : ψ s = ψ (Function.update s x (s x)) := by simp
    rw [spin_mulVec, this]
    --> ⊢ ∑ k, spinMatrix 2 (s x) k * ψ (Function.update s x k) = ψ (Function.update s x (s x)) / 2 - if s x = 1 then ψ (Function.update s x (s x)) else 0
    generalize s x = a
    --> a : Fin 2
    --> ⊢ ∑ k, spinMatrix 2 a k * ψ (Function.update s x k) = ψ (Function.update s x a) / 2 - if a = 1 then ψ (Function.update s x a) else 0
    fin_cases a <;> simp [spinMatrix] <;> ring
  have h4 : saturatedEnergy L h = ∑ x : ZMod L, ((secondNeighbour - 1) / 4 - h / 2) := by
    rw [sum_const]; /-> ⊢ saturatedEnergy L h = #univ • ((secondNeighbour - 1) / 4 - h / 2) -/ simp only [saturatedEnergy, card_univ, ZMod.card, nsmul_eq_mul]
  rw [h4]
  --> ⊢ (hamiltonian L h *ᵥ ψ) s = ↑(∑ x, ((secondNeighbour - 1) / 4 - h / 2)) * ψ s + … + …
  simp only [hamiltonian, Matrix.sum_mulVec, Finset.sum_apply, act, Complex.ofReal_sum, mul_sum, sum_mul,
    ← sum_add_distrib]
  refine sum_congr rfl fun x _ => ?_
  --> x : ZMod L;  x✝ : x ∈ univ  ⊢ (long)
  simp only [Matrix.sub_mulVec, Matrix.add_mulVec, Matrix.neg_mulVec, Matrix.smul_mulVec, Pi.sub_apply,
    Pi.add_apply, Pi.neg_apply, Pi.smul_apply, exchange_mulVec (h1 x), exchange_mulVec (h2 x), h3]
  split_ifs <;> apply Complex.ext <;> simp <;> ring

lemma mean_eq {L : ℕ} [NeZero L] (hL : 3 ≤ L) (h : ℝ) (ψ : (ZMod L → Fin 2) → ℂ) (hψ : IsState ψ) :
    mean (hamiltonian L h) ψ = saturatedEnergy L h + ringE secondNeighbour h (fun t => (ψ t).re)
      + ringE secondNeighbour h (fun t => (ψ t).im) := by
  rw [← mul_one (saturatedEnergy L h), ← hψ]
  --> ⊢ mean (hamiltonian L h) ψ = (saturatedEnergy L h * ∑ s, ‖ψ s‖ ^ 2 + …) + …
  simp only [mean, dotProduct, ham_mulVec hL, ringE_eq, Complex.re_sum, mul_sum, ← sum_add_distrib]
  --> ⊢ ∑ i, (star ψ i * (↑(saturatedEnergy L h) * ψ i + ↑(act secondNeighbour h (fun t => (ψ t).re) i) + Complex.I * ↑(act secondNeighbour h (fun t => (ψ t).im) i))).re = ∑ x, (saturatedEnergy L h * ‖ψ x‖ ^ 2 + (ψ x).re * act secondNeighbour h (fun t => (ψ t).re) x + (ψ x).im * act secondNeighbour h (fun t => (ψ t).im) x)
  refine sum_congr rfl fun s _ => ?_
  --> s : ZMod L → Fin 2;  x✝ : s ∈ univ
  --> ⊢ (star ψ s * (↑(saturatedEnergy L h) * ψ s + ↑(act secondNeighbour h (fun t => (ψ t).re) s) + Complex.I * ↑(act secondNeighbour h (fun t => (ψ t).im) s))).re = saturatedEnergy L h * ‖ψ s‖ ^ 2 + (ψ s).re * act secondNeighbour h (fun t => (ψ t).re) s + (ψ s).im * act secondNeighbour h (fun t => (ψ t).im) s
  simp [Complex.sq_norm, Complex.normSq_apply]
  --> ⊢ (ψ s).re * (saturatedEnergy L h * (ψ s).re + …) + (ψ s).im * (saturatedEnergy L h * (ψ s).im + …) = saturatedEnergy L h * ((ψ s).re * (ψ s).re + (ψ s).im * (ψ s).im) + (ψ s).re * act secondNeighbour h (fun t => (ψ t).re) s + (ψ s).im * act secondNeighbour h (fun t => (ψ t).im) s
  ring

theorem claim_of_ringE {b : ℝ}
    (h : ∀ᶠ L : ℕ in Filter.atTop, ∀ [NeZero L], ∀ ψ : (ZMod L → Fin 2) → ℝ, 0 ≤ ringE secondNeighbour (-b) ψ) :
    Claim b := by
  filter_upwards [h, Filter.eventually_ge_atTop 3] with L h hL _ ψ hψ
  --> L : ℕ;  h : ∀ [inst : NeZero L] (ψ : (ZMod L → Fin 2) → ℝ), 0 ≤ ringE secondNeighbour (-b) ψ
  --> hL : 3 ≤ L;  ψ : (ZMod L → Fin 2) → ℂ;  hψ : IsState ψ
  --> ⊢ saturatedEnergy L (-b) ≤ mean (hamiltonian L (-b)) ψ
  rw [mean_eq hL _ _ hψ]
  --> ⊢ saturatedEnergy L (-b) ≤ (saturatedEnergy L (-b) + ringE secondNeighbour (-b) fun t => (ψ t).re) + ringE secondNeighbour (-b) fun t => (ψ t).im
  linarith [h fun t => (ψ t).re, h fun t => (ψ t).im]

end Spin
end Sat

/-! ## From two magnons in a box to any number of magnons

A configuration of an open chain is a set `S` of sites in `(0, n)`. The energy of each magnon is split into a share
`r a b` for its right neighbour and a share `r b a` for its left one, where `a` and `b` are its distances from the left
and right ones. So the energy is a sum over pairs of consecutive magnons, each in the box between two frozen ones. -/
namespace Sat
open Finset

abbrev Share := ℕ → ℕ → ℝ → ℝ → ℝ → ℝ

/-- `ψ x b` is the amplitude for magnons at `x` and `x + b`, between walls at `0` and `l`. -/
def Inside (l : ℕ) (ψ : ℕ → ℕ → ℝ) : Prop := ∀ x b, x = 0 ∨ b = 0 ∨ l ≤ x + b → ψ x b = 0

noncomputable def site (r : Share) (l : ℕ) (ψ : ℕ → ℕ → ℝ) (x b : ℕ) : ℝ :=
  if x + b + 2 < l then r (x + 1) (b + 1) (ψ x (b + 2)) (ψ (x + 1) (b + 1)) (ψ (x + 2) b)
    + r (l - (x + b + 2)) (b + 1) (ψ (x + 1) (b + 2)) (ψ (x + 1) (b + 1)) (ψ (x + 1) b) else 0

noncomputable def leap (j2 : ℝ) (l : ℕ) (ψ : ℕ → ℕ → ℝ) (x : ℕ) : ℝ :=
  if x + 3 < l then j2 / 2 * (ψ (x + 1) 1 - ψ (x + 2) 1) ^ 2 else 0

/-- Optional further terms in a box, which forms with more than two moving magnons pay for. -/
abbrev Extra := ℕ → (ℕ → ℕ → ℝ) → ℝ

def TwoBody (r : Share) (j2 : ℝ) (X : Extra) : Prop :=
  ∀ l ψ, Inside l ψ → ∃ N M, l ≤ N ∧ l ≤ M ∧
    ∑ x ∈ range N, leap j2 l ψ x ≤ ∑ b ∈ range M, ∑ x ∈ range N, site r l ψ x b + X l ψ

noncomputable def inBox (X : Extra) (p l : ℕ) (F : ℕ → ℕ → ℝ) : ℝ :=
  X l fun x b => if 0 < x ∧ 0 < b ∧ x + b < l then F (p + x) (p + x + b) else 0

noncomputable def wall (j1 j2 : ℝ) (b : ℕ) : ℝ := if b = 1 then j2 - j1 / 2 else if b = 2 then j2 / 2 else 0

structure Splits (r : Share) (j1 j2 h C : ℝ) (B : ℕ) : Prop where
  total : ∀ a b u v w, r a b u v w + r b a w v u =
    j2 / 2 * (u + w) ^ 2 - j1 / 2 * v * (u + w) + (h + j1 - 2 * j2 + wall j1 j2 a + wall j1 j2 b) * v ^ 2
  far : ∀ a b u v w, B < b → 0 ≤ r a b u v w
  nonneg : 0 ≤ C
  bound : ∀ a b u v w, 0 ≤ r a b u v w + C * (u ^ 2 + v ^ 2 + w ^ 2)

section Boxes
open Classical
variable {n : ℕ}

def Lw (S : Finset ℕ) (p x : ℕ) : Prop := p < x ∧ (p = 0 ∨ p ∈ S) ∧ ∀ z ∈ S, z ≤ p ∨ x ≤ z
def Rw (n : ℕ) (S : Finset ℕ) (y q : ℕ) : Prop := y < q ∧ (q = n ∨ q ∈ S) ∧ ∀ z ∈ S, z ≤ y ∨ q ≤ z

noncomputable def BS (n : ℕ) (F : Finset ℕ → ℕ → ℕ → ℝ) : ℝ :=
  ∑ S ∈ (Ioo 0 n).powerset, ∑ p ∈ range (n + 1), ∑ q ∈ range (n + 1), if Lw S p q ∧ Rw n S p q then F S p q else 0

lemma BS_add (F G) : BS n (fun S p q => F S p q + G S p q) = BS n F + BS n G := by
  simp only [BS, ← sum_add_distrib, ite_add_ite, add_zero]

lemma BS_sub (F G) : BS n (fun S p q => F S p q - G S p q) = BS n F - BS n G := by
  simp only [BS, ← sum_sub_distrib, ite_sub_ite, sub_zero]

lemma BS_mul (c : ℝ) (F) : BS n (fun S p q => c * F S p q) = c * BS n F := by
  simp only [BS, mul_sum, mul_ite, mul_zero]

lemma BS_sum (k : ℕ) (F : ℕ → Finset ℕ → ℕ → ℕ → ℝ) :
    BS n (fun S p q => ∑ x ∈ range k, F x S p q) = ∑ x ∈ range k, BS n (F x) := by
  induction k with
  --> ⊢ (BS n fun S p q => ∑ x ∈ range 0, F x S p q) = ∑ x ∈ range 0, BS n (F x)
  | zero => simp [BS]
  --> ih : (BS n fun S p q => ∑ x ∈ range k, F x S p q) = ∑ x ∈ range k, BS n (F x)
  --> ⊢ (BS n fun S p q => ∑ x ∈ range (k + 1), F x S p q) = ∑ x ∈ range (k + 1), BS n (F x)
  | succ k ih => simp only [sum_range_succ, BS_add, ih]

lemma BS_mono {F G : Finset ℕ → ℕ → ℕ → ℝ} (h : ∀ S p q, p < q → q ≤ n → F S p q ≤ G S p q) : BS n F ≤ BS n G := by
  refine sum_le_sum fun S _ => sum_le_sum fun p _ => sum_le_sum fun q hq => ?_
  --> S : Finset ℕ;  x✝¹ : S ∈ (Ioo 0 n).powerset;  p : ℕ;  x✝ : p ∈ range (n + 1);  q : ℕ
  --> hq : q ∈ range (n + 1)
  --> ⊢ (if Lw S p q ∧ Rw n S p q then F S p q else 0) ≤ if Lw S p q ∧ Rw n S p q then G S p q else 0
  split_ifs with k
  --> k : Lw S p q ∧ Rw n S p q  ⊢ F S p q ≤ G S p q
  exacts [h S p q k.1.1 (mem_range_succ_iff.1 hq), le_rfl]

lemma sum_Lw (S : Finset ℕ) {x : ℕ} (h0 : 0 < x) (hx : x ≤ n) (c : ℝ) :
    (∑ p ∈ range (n + 1), if Lw S p x then c else 0) = c := by
  obtain ⟨p, hp, hm⟩ := exists_max_image ((insert 0 S).filter (· < x)) id ⟨0, by simpa⟩
  --> p : ℕ;  hp : p ∈ {x_1 ∈ insert 0 S | x_1 < x};  hm : ∀ x' ∈ {x_1 ∈ insert 0 S | x_1 < x}, id x' ≤ id p
  simp only [mem_filter, mem_insert, id] at hp hm
  --> hp : (p = 0 ∨ p ∈ S) ∧ p < x;  hm : ∀ (x' : ℕ), (x' = 0 ∨ x' ∈ S) ∧ x' < x → x' ≤ p
  have : Lw S p x := by unfold Lw; /-> ⊢ p < x ∧ (p = 0 ∨ p ∈ S) ∧ ∀ z ∈ S, z ≤ p ∨ x ≤ z -/ grind
  rw [sum_eq_single_of_mem p (mem_range.2 (by omega)), if_pos this]
  --> ⊢ ∀ b ∈ range (n + 1), b ≠ p → (if Lw S b x then c else 0) = 0
  intro b _ hb
  --> b : ℕ;  a✝ : b ∈ range (n + 1);  hb : b ≠ p
  exact if_neg (by unfold Lw at *; /-> this : p < x ∧ (p = 0 ∨ p ∈ S) ∧ ∀ z ∈ S, z ≤ p ∨ x ≤ z  ⊢ ¬(b < x ∧ (b = 0 ∨ b ∈ S) ∧ ∀ z ∈ S, z ≤ b ∨ x ≤ z) -/ grind)

lemma sum_Rw (S : Finset ℕ) {y : ℕ} (hy : y < n) (c : ℝ) :
    (∑ q ∈ range (n + 1), if Rw n S y q then c else 0) = c := by
  obtain ⟨q, hq, hm⟩ := exists_min_image ((insert n S).filter (y < ·)) id ⟨n, by simpa⟩
  --> q : ℕ;  hq : q ∈ {x ∈ insert n S | y < x};  hm : ∀ x' ∈ {x ∈ insert n S | y < x}, id q ≤ id x'
  simp only [mem_filter, mem_insert, id] at hq hm
  --> hq : (q = n ∨ q ∈ S) ∧ y < q;  hm : ∀ (x' : ℕ), (x' = n ∨ x' ∈ S) ∧ y < x' → q ≤ x'
  have : Rw n S y q := by unfold Rw; /-> ⊢ y < q ∧ (q = n ∨ q ∈ S) ∧ ∀ z ∈ S, z ≤ y ∨ q ≤ z -/ grind
  rw [sum_eq_single_of_mem q (mem_range_succ_iff.2 (hm n ⟨.inl rfl, hy⟩)), if_pos this]
  --> ⊢ ∀ b ∈ range n.succ, b ≠ q → (if Rw n S y b then c else 0) = 0
  intro b hn hb
  --> b : ℕ;  hn : b ∈ range n.succ;  hb : b ≠ q
  rw [mem_range] at hn
  --> hn : b < n.succ
  have := hm b
  --> this : (b = n ∨ b ∈ S) ∧ y < b → q ≤ b
  exact if_neg (by unfold Rw at *; /-> this✝ : y < q ∧ (q = n ∨ q ∈ S) ∧ ∀ z ∈ S, z ≤ y ∨ q ≤ z  ⊢ ¬(y < b ∧ (b = n ∨ b ∈ S) ∧ ∀ z ∈ S, z ≤ y ∨ b ≤ z) -/ grind)

lemma sum_insert_mem {U : Finset ℕ} {x : ℕ} (hx : x ∈ U) (F : Finset ℕ → ℝ) :
    (∑ S ∈ U.powerset, if x ∈ S then F S else 0) = ∑ S ∈ U.powerset, if x ∉ S then F (insert x S) else 0 := by
  rw [← sum_filter, ← sum_filter]
  --> ⊢ ∑ a ∈ U.powerset with x ∈ a, F a = ∑ a ∈ U.powerset with x ∉ a, F (insert x a)
  symm
  --> ⊢ ∑ a ∈ U.powerset with x ∉ a, F (insert x a) = ∑ a ∈ U.powerset with x ∈ a, F a
  refine sum_nbij' (insert x) (erase · x) ?_ ?_ ?_ ?_ ?_ <;> grind

noncomputable def FS (n x y : ℕ) (G : Finset ℕ → ℝ) : ℝ :=
  ∑ S ∈ (Ioo 0 n).powerset, if ∀ z ∈ S, z < x ∨ y < z then G S else 0

lemma BS_free {x y : ℕ} (h : x ≤ y) (G : Finset ℕ → ℝ) :
    BS n (fun S p q => if p < x ∧ y < q then G S else 0) = if 0 < x ∧ y < n then FS n x y G else 0 := by
  split_ifs with k
  --> k : 0 < x ∧ y < n  ⊢ (BS n fun S p q => if p < x ∧ y < q then G S else 0) = FS n x y G
  · refine sum_congr rfl fun S _ => ?_
    --> S : Finset ℕ;  x✝ : S ∈ (Ioo 0 n).powerset
    --> ⊢ (∑ p ∈ range (n + 1), ∑ q ∈ range (n + 1), if Lw S p q ∧ Rw n S p q then (fun S p q => if p < x ∧ y < q then G S else 0) S p q else 0) = if ∀ z ∈ S, z < x ∨ y < z then G S else 0
    refine Eq.trans ?_ (sum_Lw (n := n) S k.1 (by omega) _)
    --> ⊢ … = ∑ p ∈ range (n + 1), if Lw S p x then … else 0
    refine sum_congr rfl fun p _ => ?_
    --> p : ℕ;  x✝ : p ∈ range (n + 1)  ⊢ (∑ q ∈ range (n + 1), …) = …
    refine Eq.trans ?_ (sum_Rw S k.2 _)
    --> ⊢ … = ∑ q ∈ range (n + 1), if Rw n S y q then … else 0
    refine sum_congr rfl fun q _ => ?_
    --> q : ℕ;  x✝ : q ∈ range (n + 1)  ⊢ (if Lw S p q ∧ Rw n S p q then … else 0) = …
    simp only [← ite_and]
    --> ⊢ (if (Lw S p q ∧ Rw n S p q) ∧ p < x ∧ y < q then G S else 0) = if Rw n S y q ∧ Lw S p x ∧ ∀ z ∈ S, z < x ∨ y < z then G S else 0
    refine if_congr ?_ rfl rfl
    --> ⊢ (Lw S p q ∧ Rw n S p q) ∧ p < x ∧ y < q ↔ Rw n S y q ∧ Lw S p x ∧ ∀ z ∈ S, z < x ∨ y < z
    unfold Lw Rw; /-> ⊢ ((p < q ∧ (p = 0 ∨ p ∈ S) ∧ ∀ z ∈ S, z ≤ p ∨ q ≤ z) ∧ p < q ∧ (q = n ∨ q ∈ S) ∧ ∀ z ∈ S, z ≤ p ∨ q ≤ z) ∧ p < x ∧ y < q ↔ (y < q ∧ (q = n ∨ q ∈ S) ∧ ∀ z ∈ S, z ≤ y ∨ q ≤ z) ∧ (p < x ∧ (p = 0 ∨ p ∈ S) ∧ ∀ z ∈ S, z ≤ p ∨ x ≤ z) ∧ ∀ z ∈ S, z < x ∨ y < z -/ grind
  --> k : ¬(0 < x ∧ y < n)  ⊢ (BS n fun S p q => if p < x ∧ y < q then G S else 0) = 0
  · refine sum_eq_zero fun S _ => sum_eq_zero fun p _ => sum_eq_zero fun q hq => ?_
    --> S : Finset ℕ;  x✝¹ : S ∈ (Ioo 0 n).powerset;  p : ℕ;  x✝ : p ∈ range (n + 1);  q : ℕ
    --> hq : q ∈ range (n + 1)
    --> ⊢ (if Lw S p q ∧ Rw n S p q then (fun S p q => if p < x ∧ y < q then G S else 0) S p q else 0) = 0
    rw [mem_range] at hq
    --> hq : q < n + 1
    simp only [if_neg (show ¬(p < x ∧ y < q) by omega), ite_self]

lemma BS_between (F : Finset ℕ → ℕ → ℕ → ℕ → ℝ) :
    BS n (fun S p q => ∑ y ∈ Ioo p q, F (insert y S) p y q) = ∑ S ∈ (Ioo 0 n).powerset, ∑ y ∈ range (n + 1),
      if y ∈ S then ∑ p ∈ range (n + 1), ∑ q ∈ range (n + 1), if Lw S p y ∧ Rw n S y q then F S p y q else 0 else 0 := by
  have : BS n (fun S p q => ∑ y ∈ Ioo p q, F (insert y S) p y q) =
      BS n (fun S p q => ∑ y ∈ range (n + 1), if p < y ∧ y < q then F (insert y S) p y q else 0) := by
    refine sum_congr rfl fun S _ => sum_congr rfl fun p _ => sum_congr rfl fun q hq => if_congr Iff.rfl ?_ rfl
    --> S : Finset ℕ;  x✝¹ : S ∈ (Ioo 0 n).powerset;  p : ℕ;  x✝ : p ∈ range (n + 1);  q : ℕ
    --> hq : q ∈ range (n + 1)
    --> ⊢ (fun S p q => ∑ y ∈ Ioo p q, F (insert y S) p y q) S p q = (fun S p q => …) S p q
    simp only [← sum_filter]
    --> ⊢ ∑ y ∈ Ioo p q, F (insert y S) p y q = ∑ y ∈ range (n + 1) with p < y ∧ y < q, F (insert y S) p y q
    exact sum_congr (by grind) fun _ _ => rfl
  rw [this, BS_sum, sum_comm]
  --> ⊢ (∑ x ∈ range (n + 1), BS n fun S p q => if p < x ∧ x < q then F (insert x S) p x q else 0) = ∑ y ∈ range (n + 1), ∑ x ∈ (Ioo 0 n).powerset, if y ∈ x then ∑ p ∈ range (n + 1), ∑ q ∈ range (n + 1), if Lw x p y ∧ Rw n x y q then F x p y q else 0 else 0
  refine sum_congr rfl fun y _ => ?_
  --> y : ℕ;  x✝ : y ∈ range (n + 1)
  --> ⊢ (BS n fun S p q => if p < y ∧ y < q then F (insert y S) p y q else 0) = …
  by_cases hy : y ∈ Ioo 0 n
  --> hy : y ∈ Ioo 0 n
  · rw [sum_insert_mem hy]
    --> ⊢ … = ∑ S ∈ (Ioo 0 n).powerset, if y ∉ S then ∑ p ∈ range (n + 1), ∑ q ∈ range (n + 1), if Lw (insert y S) p y ∧ Rw n (insert y S) y q then F (insert y S) p y q else 0 else 0
    simp only [ite_sum_zero]
    --> ⊢ … = ∑ x ∈ (Ioo 0 n).powerset, ∑ x_1 ∈ range (n + 1), ∑ x_2 ∈ range (n + 1), if y ∉ x then if Lw (insert y x) x_1 y ∧ Rw n (insert y x) y x_2 then F (insert y x) x_1 y x_2 else 0 else 0
    refine sum_congr rfl fun S _ => sum_congr rfl fun p _ => sum_congr rfl fun q hq => ?_
    --> S : Finset ℕ;  x✝¹ : S ∈ (Ioo 0 n).powerset;  p : ℕ;  x✝ : p ∈ range (n + 1);  q : ℕ
    --> hq : q ∈ range (n + 1)
    --> ⊢ (if Lw S p q ∧ Rw n S p q then (fun S p q => …) S p q else 0) = if y ∉ S then if Lw (insert y S) p y ∧ Rw n (insert y S) y q then F (insert y S) p y q else 0 else 0
    simp only [← ite_and]
    --> ⊢ (if (Lw S p q ∧ Rw n S p q) ∧ p < y ∧ y < q then F (insert y S) p y q else 0) = if y ∉ S ∧ … then F (insert y S) p y q else 0
    refine if_congr ?_ rfl rfl
    --> ⊢ (Lw S p q ∧ Rw n S p q) ∧ p < y ∧ y < q ↔ y ∉ S ∧ Lw (insert y S) p y ∧ Rw n (insert y S) y q
    simp only [Lw, Rw, mem_insert, forall_eq_or_imp]
    --> ⊢ ((p < q ∧ (p = 0 ∨ p ∈ S) ∧ ∀ z ∈ S, z ≤ p ∨ q ≤ z) ∧ p < q ∧ (q = n ∨ q ∈ S) ∧ ∀ z ∈ S, z ≤ p ∨ q ≤ z) ∧ p < y ∧ y < q ↔ y ∉ S ∧ (p < y ∧ (p = 0 ∨ p = y ∨ p ∈ S) ∧ (y ≤ p ∨ y ≤ y) ∧ ∀ a ∈ S, a ≤ p ∨ y ≤ a) ∧ y < q ∧ (q = n ∨ q = y ∨ q ∈ S) ∧ (y ≤ y ∨ q ≤ y) ∧ ∀ a ∈ S, a ≤ y ∨ q ≤ a
    constructor
    --> ⊢ ((p < q ∧ (p = 0 ∨ p ∈ S) ∧ ∀ z ∈ S, z ≤ p ∨ q ≤ z) ∧ p < q ∧ (q = n ∨ q ∈ S) ∧ ∀ z ∈ S, z ≤ p ∨ q ≤ z) ∧ p < y ∧ y < q → y ∉ S ∧ (p < y ∧ (p = 0 ∨ p = y ∨ p ∈ S) ∧ (y ≤ p ∨ y ≤ y) ∧ ∀ a ∈ S, a ≤ p ∨ y ≤ a) ∧ y < q ∧ (q = n ∨ q = y ∨ q ∈ S) ∧ (y ≤ y ∨ q ≤ y) ∧ ∀ a ∈ S, a ≤ y ∨ q ≤ a
    · intro h; /-> h : ((p < q ∧ (p = 0 ∨ p ∈ S) ∧ ∀ z ∈ S, z ≤ p ∨ q ≤ z) ∧ p < q ∧ (q = n ∨ q ∈ S) ∧ ∀ z ∈ S, z ≤ p ∨ q ≤ z) ∧ p < y ∧ y < q -/ refine ⟨?_, ?_, ?_⟩ <;> grind
    --> ⊢ (y ∉ S ∧ …) → ((p < q ∧ (p = 0 ∨ p ∈ S) ∧ ∀ z ∈ S, z ≤ p ∨ q ≤ z) ∧ p < q ∧ (q = n ∨ q ∈ S) ∧ ∀ z ∈ S, z ≤ p ∨ q ≤ z) ∧ p < y ∧ y < q
    · intro h; /-> h : y ∉ S ∧ (p < y ∧ (p = 0 ∨ p = y ∨ p ∈ S) ∧ (y ≤ p ∨ y ≤ y) ∧ ∀ a ∈ S, a ≤ p ∨ y ≤ a) ∧ y < q ∧ (q = n ∨ q = y ∨ q ∈ S) ∧ (y ≤ y ∨ q ≤ y) ∧ ∀ a ∈ S, a ≤ y ∨ q ≤ a -/ refine ⟨⟨?_, ?_⟩, ?_⟩ <;> grind
  --> hy : y ∉ Ioo 0 n
  · rw [BS_free_aux]
    --> ⊢ 0 = ∑ x ∈ (Ioo 0 n).powerset, if y ∈ x then ∑ p ∈ range (n + 1), ∑ q ∈ range (n + 1), if Lw x p y ∧ Rw n x y q then F x p y q else 0 else 0
    · exact (sum_eq_zero fun S hS => if_neg fun h => hy (mem_powerset.1 hS h)).symm
    --> ⊢ ∀ (S : Finset ℕ) (p q : ℕ), q ≤ n → (if p < y ∧ y < q then F (insert y S) p y q else 0) = 0
    · intro S p q hq
      --> S : Finset ℕ;  p q : ℕ;  hq : q ≤ n
      exact if_neg (by grind)
where
  BS_free_aux {G : Finset ℕ → ℕ → ℕ → ℝ} (h : ∀ S p q, q ≤ n → G S p q = 0) : BS n G = 0 :=
    sum_eq_zero fun S _ => sum_eq_zero fun p _ => sum_eq_zero fun q hq => by
      --> ⊢ (if Lw S p q ∧ Rw n S p q then G S p q else 0) = 0
      simp [h S p q (mem_range_succ_iff.1 hq)]

lemma BS_right (F : Finset ℕ → ℕ → ℕ → ℝ) :
    BS n (fun S p q => ∑ y ∈ Ioo p q, F (insert y S) p y) = BS n (fun S p q => if q < n then F S p q else 0) := by
  rw [BS_between fun S p y _ => F S p y]
  --> ⊢ (∑ S ∈ (Ioo 0 n).powerset, ∑ y ∈ range (n + 1), if y ∈ S then ∑ p ∈ range (n + 1), ∑ q ∈ range (n + 1), if Lw S p y ∧ Rw n S y q then F S p y else 0 else 0) = …
  refine sum_congr rfl fun S hS => ?_
  --> S : Finset ℕ;  hS : S ∈ (Ioo 0 n).powerset
  --> ⊢ (∑ y ∈ range (n + 1), …) = ∑ p ∈ range (n + 1), ∑ q ∈ range (n + 1), if Lw S p q ∧ Rw n S p q then (fun S p q => if q < n then F S p q else 0) S p q else 0
  rw [sum_comm]
  --> ⊢ … = ∑ y ∈ range (n + 1), ∑ x ∈ range (n + 1), if Lw S x y ∧ Rw n S x y then … S x y else 0
  refine sum_congr rfl fun y _ => ?_
  --> y : ℕ;  x✝ : y ∈ range (n + 1)  ⊢ (if y ∈ S then … else 0) = …
  split_ifs with h
  --> h : y ∈ S  ⊢ (∑ p ∈ range (n + 1), …) = …
  · have hy := mem_Ioo.1 (mem_powerset.1 hS h)
    --> hy : 0 < y ∧ y < n
    refine sum_congr rfl fun p _ => Eq.trans (sum_congr rfl fun q _ => ?_) (sum_Rw S hy.2 _)
    --> p : ℕ;  x✝¹ : p ∈ range (n + 1);  q : ℕ;  x✝ : q ∈ range (n + 1)
    --> ⊢ (if Lw S p y ∧ Rw n S y q then F S p y else 0) = if Rw n S y q then if Lw S p y ∧ Rw n S p y then … S p y else 0 else 0
    simp only [← ite_and]
    --> ⊢ … = if Rw n S y q ∧ (Lw S p y ∧ Rw n S p y) ∧ y < n then F S p y else 0
    exact if_congr (by unfold Lw Rw; grind) rfl rfl
  --> h : y ∉ S
  --> ⊢ 0 = ∑ x ∈ range (n + 1), if Lw S x y ∧ Rw n S x y then (fun S p q => if q < n then F S p q else 0) S x y else 0
  · refine (sum_eq_zero fun p _ => ?_).symm
    --> p : ℕ;  x✝ : p ∈ range (n + 1)
    --> ⊢ (if Lw S p y ∧ Rw n S p y then (fun S p q => if q < n then F S p q else 0) S p y else 0) = 0
    simp only [← ite_and]
    --> ⊢ (if (Lw S p y ∧ Rw n S p y) ∧ y < n then F S p y else 0) = 0
    exact if_neg (by unfold Lw Rw; /-> ⊢ ¬(((p < y ∧ (p = 0 ∨ p ∈ S) ∧ ∀ z ∈ S, z ≤ p ∨ y ≤ z) ∧ p < y ∧ (y = n ∨ y ∈ S) ∧ ∀ z ∈ S, z ≤ p ∨ y ≤ z) ∧ y < n) -/ grind)

lemma BS_left (F : Finset ℕ → ℕ → ℕ → ℝ) :
    BS n (fun S p q => ∑ y ∈ Ioo p q, F (insert y S) y q) = BS n (fun S p q => if 0 < p then F S p q else 0) := by
  rw [BS_between fun S _ y q => F S y q]
  --> ⊢ (∑ S ∈ (Ioo 0 n).powerset, ∑ y ∈ range (n + 1), if y ∈ S then ∑ p ∈ range (n + 1), ∑ q ∈ range (n + 1), if Lw S p y ∧ Rw n S y q then F S y q else 0 else 0) = …
  refine sum_congr rfl fun S hS => sum_congr rfl fun y _ => ?_
  --> S : Finset ℕ;  hS : S ∈ (Ioo 0 n).powerset;  y : ℕ;  x✝ : y ∈ range (n + 1)
  --> ⊢ (if y ∈ S then … else 0) = ∑ q ∈ range (n + 1), if Lw S y q ∧ Rw n S y q then (fun S p q => if 0 < p then F S p q else 0) S y q else 0
  split_ifs with h
  --> h : y ∈ S  ⊢ (∑ p ∈ range (n + 1), …) = …
  · have hy := mem_Ioo.1 (mem_powerset.1 hS h)
    --> hy : 0 < y ∧ y < n
    rw [sum_comm]
    --> ⊢ (∑ y_1 ∈ range (n + 1), ∑ x ∈ range (n + 1), if Lw S x y ∧ Rw n S y y_1 then F S y y_1 else 0) = …
    refine sum_congr rfl fun p _ => Eq.trans (sum_congr rfl fun q _ => ?_) (sum_Lw S hy.1 hy.2.le _)
    --> p : ℕ;  x✝¹ : p ∈ range (n + 1);  q : ℕ;  x✝ : q ∈ range (n + 1)
    --> ⊢ (if Lw S q y ∧ Rw n S y p then F S y p else 0) = if Lw S q y then if Lw S y p ∧ Rw n S y p then … S y p else 0 else 0
    simp only [← ite_and]
    --> ⊢ … = if Lw S q y ∧ (Lw S y p ∧ Rw n S y p) ∧ 0 < y then F S y p else 0
    exact if_congr (by unfold Lw Rw; grind) rfl rfl
  --> h : y ∉ S
  --> ⊢ 0 = ∑ q ∈ range (n + 1), if Lw S y q ∧ Rw n S y q then (fun S p q => if 0 < p then F S p q else 0) S y q else 0
  · refine (sum_eq_zero fun p _ => ?_).symm
    --> p : ℕ;  x✝ : p ∈ range (n + 1)
    --> ⊢ (if Lw S y p ∧ Rw n S y p then (fun S p q => if 0 < p then F S p q else 0) S y p else 0) = 0
    simp only [← ite_and]
    --> ⊢ (if (Lw S y p ∧ Rw n S y p) ∧ 0 < y then F S y p else 0) = 0
    exact if_neg (by unfold Lw Rw; /-> ⊢ ¬(((y < p ∧ (y = 0 ∨ y ∈ S) ∧ ∀ z ∈ S, z ≤ y ∨ p ≤ z) ∧ y < p ∧ (p = n ∨ p ∈ S) ∧ ∀ z ∈ S, z ≤ y ∨ p ≤ z) ∧ 0 < y) -/ grind)

noncomputable def cutf (p q : ℕ) (f : ℕ → ℝ) (x : ℕ) : ℝ := if p < x ∧ x < q then f x else 0

noncomputable def TR (r : Share) (p q : ℕ) (f : ℕ → ℝ) : ℝ :=
  ∑ x ∈ Ico p (q - 1), r (x + 1 - p) (q - (x + 1)) (cutf p q f x) (cutf p q f (x + 1)) (cutf p q f (x + 2))

noncomputable def TL (r : Share) (p q : ℕ) (f : ℕ → ℝ) : ℝ :=
  ∑ x ∈ Ico p (q - 1), r (q - (x + 1)) (x + 1 - p) (cutf p q f (x + 2)) (cutf p q f (x + 1)) (cutf p q f x)

lemma sum_Ico_ite {p q : ℕ} (hq : q ≤ n) (G : ℕ → ℝ) :
    ∑ x ∈ Ico p (q - 1), G x = ∑ x ∈ range n, if p ≤ x ∧ x + 1 < q then G x else 0 := by
  rw [← sum_filter]
  --> ⊢ ∑ x ∈ Ico p (q - 1), G x = ∑ a ∈ range n with p ≤ a ∧ a + 1 < q, G a
  exact sum_congr (by grind) fun _ _ => rfl

variable {r : Share} {j1 j2 h C : ℝ} {B : ℕ} {X : Extra}

lemma one_body (H : Splits r j1 j2 h C B) {p q : ℕ} (hq : q ≤ n) (f : ℕ → ℝ) :
    TR r p q f + TL r p q f = ∑ x ∈ range n, (h * (if p < x + 1 ∧ x + 1 < q then f (x + 1) ^ 2 else 0)
      + j1 / 2 * (if p < x + 1 ∧ x + 2 < q then (f (x + 1) - f (x + 2)) ^ 2 else 0)
      - j2 / 2 * (if p < x ∧ x + 2 < q then (f x - f (x + 2)) ^ 2 else 0)) := by
  have e := sum_range_sub (fun x => if p < x ∧ x + 1 < q then j1 / 2 * f x * f (x + 1)
    + (if x = p + 1 then j2 / 2 - j1 / 2 else j2 - j1 / 2) * f (x + 1) ^ 2
    - (if x + 2 = q then j2 / 2 else j2) * f x ^ 2 else 0) n
  rw [if_neg (by omega), if_neg (by omega), sub_zero] at e
  --> e : ∑ i ∈ range n, ((if p < i + 1 ∧ i + 1 + 1 < q then j1 / 2 * f (i + 1) * f (i + 1 + 1) + (if i + 1 = p + 1 then j2 / 2 - j1 / 2 else j2 - j1 / 2) * f (i + 1 + 1) ^ 2 - (if i + 1 + 2 = q then j2 / 2 else j2) * f (i + 1) ^ 2 else 0) - if p < i ∧ i + 1 < q then j1 / 2 * f i * f (i + 1) + (if i = p + 1 then j2 / 2 - j1 / 2 else j2 - j1 / 2) * f (i + 1) ^ 2 - (if i + 2 = q then j2 / 2 else j2) * f i ^ 2 else 0) = 0
  rw [TR, TL, ← sum_add_distrib, sum_Ico_ite hq, ← sub_eq_zero, ← sum_sub_distrib]
  --> ⊢ ∑ x ∈ range n, ((if p ≤ x ∧ x + 1 < q then r (x + 1 - p) (q - (x + 1)) (cutf p q f x) (cutf p q f (x + 1)) (cutf p q f (x + 2)) + r (q - (x + 1)) (x + 1 - p) (cutf p q f (x + 2)) (cutf p q f (x + 1)) (cutf p q f x) else 0) - …) = 0
  refine Eq.trans (sum_congr rfl fun x _ => ?_) e
  --> x : ℕ;  x✝ : x ∈ range n
  --> ⊢ … - … = (if p < x + 1 ∧ x + 1 + 1 < q then j1 / 2 * f (x + 1) * f (x + 1 + 1) + (if x + 1 = p + 1 then j2 / 2 - j1 / 2 else j2 - j1 / 2) * f (x + 1 + 1) ^ 2 - (if x + 1 + 2 = q then j2 / 2 else j2) * f (x + 1) ^ 2 else 0) - if p < x ∧ x + 1 < q then j1 / 2 * f x * f (x + 1) + (if x = p + 1 then j2 / 2 - j1 / 2 else j2 - j1 / 2) * f (x + 1) ^ 2 - (if x + 2 = q then j2 / 2 else j2) * f x ^ 2 else 0
  clear e
  rw [H.total, show x + 1 + 1 = x + 2 from rfl]
  --> ⊢ (if p ≤ x ∧ x + 1 < q then j2 / 2 * (cutf p q f x + cutf p q f (x + 2)) ^ 2 - j1 / 2 * cutf p q f (x + 1) * (cutf p q f x + cutf p q f (x + 2)) + (h + j1 - 2 * j2 + wall j1 j2 (x + 1 - p) + wall j1 j2 (q - (x + 1))) * cutf p q f (x + 1) ^ 2 else 0) - … = (if p < x + 1 ∧ x + 2 < q then j1 / 2 * f (x + 1) * f (x + 2) + … * f (x + 2) ^ 2 - … else 0) - …
  unfold cutf wall
  obtain a | a | a | a : x < p ∨ x = p ∨ x = p + 1 ∨ p + 1 < x := by omega
  all_goals obtain b | b | b | b : q < x + 2 ∨ q = x + 2 ∨ q = x + 3 ∨ x + 3 < q := by omega
  --> b : q < x + 2  ⊢ (long)
  all_goals simp (disch := omega) only [if_pos, if_neg]
  --> ⊢ 0 - (h * 0 + j1 / 2 * 0 - j2 / 2 * 0) = 0 - 0
  all_goals ring

lemma two_body (H : TwoBody r j2 X) {p q : ℕ} (hp : p < q) (hq : q ≤ n) (F : ℕ → ℕ → ℝ) :
    (∑ x ∈ range n, j2 / 2 * if p < x ∧ x + 2 < q then (F x (x + 1) - F (x + 1) (x + 2)) ^ 2 else 0) ≤
      ∑ y ∈ Ioo p q, TR r p y (fun x => F x y) + ∑ x ∈ Ioo p q, TL r x q (F x) + inBox X p (q - p) F := by
  obtain ⟨l, rfl⟩ := Nat.exists_eq_add_of_le hp.le
  --> l : ℕ;  hp : p < p + l;  hq : p + l ≤ n
  --> ⊢ (∑ x ∈ range n, j2 / 2 * if p < x ∧ x + 2 < p + l then … else 0) ≤ (∑ y ∈ Ioo p (p + l), TR r p y fun x => F x y) + ∑ x ∈ Ioo p (p + l), TL r x (p + l) (F x) + inBox X p (p + l - p) F
  rw [Nat.add_sub_cancel_left, inBox]
  --> ⊢ … ≤ … + X l fun x b => if 0 < x ∧ 0 < b ∧ x + b < l then F (p + x) (p + x + b) else 0
  obtain ⟨N, M, hN, hM, k⟩ := H l (fun x b => if 0 < x ∧ 0 < b ∧ x + b < l then F (p + x) (p + x + b) else 0)
    fun x b h => if_neg (by omega)
  --> N M : ℕ;  hN : l ≤ N;  hM : l ≤ M
  --> k : ∑ x ∈ range N, leap j2 l (fun x b => if 0 < x ∧ 0 < b ∧ x + b < l then F (p + x) (p + x + b) else 0) x ≤ ∑ b ∈ range M, ∑ x ∈ range N, site r l (fun x b => if 0 < x ∧ 0 < b ∧ x + b < l then F (p + x) (p + x + b) else 0) x b + X l fun x b => if 0 < x ∧ 0 < b ∧ x + b < l then F (p + x) (p + x + b) else 0
  refine (le_of_eq ?_).trans (k.trans (add_le_add (le_of_eq ?_) le_rfl)) <;> clear k
  --> ⊢ … = ∑ x ∈ range N, leap j2 l (fun x b => …) x
  · simp only [leap, mul_ite, mul_zero, ← sum_filter]
    --> ⊢ ∑ a ∈ range n with p < a ∧ a + 2 < p + l, j2 / 2 * (F a (a + 1) - F (a + 1) (a + 2)) ^ 2 = ∑ a ∈ range N with a + 3 < l, j2 / 2 * ((if 0 < a + 1 ∧ 0 < 1 ∧ a + 1 + 1 < l then F (p + (a + 1)) (p + (a + 1) + 1) else 0) - if 0 < a + 2 ∧ 0 < 1 ∧ a + 2 + 1 < l then F (p + (a + 2)) (p + (a + 2) + 1) else 0) ^ 2
    symm
    --> ⊢ … = ∑ a ∈ range n with p < a ∧ a + 2 < p + l, j2 / 2 * (F a (a + 1) - F (a + 1) (a + 2)) ^ 2
    refine sum_nbij' (fun x => p + x + 1) (fun x => x - (p + 1)) ?_ ?_ ?_ ?_ ?_ <;>
      simp only [mem_filter, mem_range] <;> intro x hx <;> try omega
    --> x : ℕ;  hx : x < N ∧ x + 3 < l
    --> ⊢ j2 / 2 * ((if 0 < x + 1 ∧ 0 < 1 ∧ x + 1 + 1 < l then F (p + (x + 1)) (p + (x + 1) + 1) else 0) - if 0 < x + 2 ∧ 0 < 1 ∧ x + 2 + 1 < l then F (p + (x + 2)) (p + (x + 2) + 1) else 0) ^ 2 = j2 / 2 * (F (p + x + 1) (p + x + 1 + 1) - F (p + x + 1 + 1) (p + x + 1 + 2)) ^ 2
    rw [if_pos (by omega), if_pos (by omega)]
    --> ⊢ j2 / 2 * (F (p + (x + 1)) (p + (x + 1) + 1) - F (p + (x + 2)) (p + (x + 2) + 1)) ^ 2 = …
    rfl
  --> ⊢ ∑ b ∈ range M, ∑ x ∈ range N, site r l (fun x b => …) x b = (∑ y ∈ Ioo p (p + l), TR r p y fun x => F x y) + ∑ x ∈ Ioo p (p + l), TL r x (p + l) (F x)
  · simp only [site, TR, TL]
    rw [← sum_product', ← sum_filter, sum_add_distrib, sum_sigma', sum_sigma']
    congr 1
    · refine sum_nbij' (fun t => ⟨p + t.2 + t.1 + 2, p + t.2⟩) (fun t => (t.1 - t.2 - 2, t.2 - p)) ?_ ?_ ?_ ?_ ?_ <;>
        rintro ⟨b, x⟩ <;> simp only [mem_filter, mem_range, mem_product, mem_sigma, mem_Ioo, mem_Ico, Prod.mk.injEq,
          Sigma.mk.injEq, heq_eq_eq, cutf] <;> intro hx <;> try omega
      --> b x : ℕ;  hx : (b < M ∧ x < N) ∧ x + b + 2 < l  ⊢ (long)
      congr 1 <;> first | omega | exact if_congr (by omega) (congrArg₂ F (by omega) (by omega)) rfl
    · refine sum_nbij' (fun t => ⟨p + t.2 + 1, p + t.2 + t.1 + 1⟩) (fun t => (t.2 - t.1, t.1 - p - 1)) ?_ ?_ ?_ ?_ ?_ <;>
        rintro ⟨b, x⟩ <;> simp only [mem_filter, mem_range, mem_product, mem_sigma, mem_Ioo, mem_Ico, Prod.mk.injEq,
          Sigma.mk.injEq, heq_eq_eq, cutf] <;> intro hx <;> try omega
      --> b x : ℕ;  hx : (b < M ∧ x < N) ∧ x + b + 2 < l  ⊢ (long)
      congr 1 <;> first | omega | exact if_congr (by omega) (congrArg₂ F (by omega) (by omega)) rfl

noncomputable def edge (n B x : ℕ) : ℝ := (if x < B then 1 else 0) + (if n ≤ x + 1 + B then 1 else 0)

lemma ends (H : Splits r j1 j2 h C B) {p q : ℕ} (hq : q ≤ n) (f : ℕ → ℝ) :
    (if q < n then TR r p q f else 0) + (if 0 < p then TL r p q f else 0) ≤ TR r p q f + TL r p q f +
      ∑ x ∈ range n, (C * edge n B x) * (cutf p q f x ^ 2 + cutf p q f (x + 1) ^ 2 + cutf p q f (x + 2) ^ 2) := by
  simp only [TR, TL, sum_Ico_ite hq, ite_sum_zero, ← sum_add_distrib]
  refine sum_le_sum fun x _ => ?_
  --> x : ℕ;  x✝ : x ∈ range n  ⊢ (long)
  generalize cutf p q f x = u, cutf p q f (x + 1) = v, cutf p q f (x + 2) = w
  --> u v w : ℝ
  --> ⊢ ((if q < n then if p ≤ x ∧ x + 1 < q then r (x + 1 - p) (q - (x + 1)) u v w else 0 else 0) + if 0 < p then if p ≤ x ∧ x + 1 < q then r (q - (x + 1)) (x + 1 - p) w v u else 0 else 0) ≤ ((if p ≤ x ∧ x + 1 < q then r (x + 1 - p) (q - (x + 1)) u v w else 0) + if p ≤ x ∧ x + 1 < q then r (q - (x + 1)) (x + 1 - p) w v u else 0) + C * edge n B x * (u ^ 2 + v ^ 2 + w ^ 2)
  have k : 0 ≤ C * (u ^ 2 + v ^ 2 + w ^ 2) := mul_nonneg H.nonneg (by positivity)
  have key (P Q R : Prop) [Decidable P] [Decidable Q] [Decidable R] (t : ℝ) (h1 : 0 ≤ t + C * (u ^ 2 + v ^ 2 + w ^ 2))
      (h2 : ¬P → ¬R → 0 ≤ t) : (if P then if Q then t else 0 else 0) ≤
        (if Q then t else 0) + C * (if R then 1 else 0) * (u ^ 2 + v ^ 2 + w ^ 2) := by
    split_ifs <;> first | linarith | linarith [h2 ‹_› ‹_›]
  have a := key (q < n) (p ≤ x ∧ x + 1 < q) (n ≤ x + 1 + B) _ (H.bound (x + 1 - p) (q - (x + 1)) u v w)
    fun _ _ => H.far _ _ _ _ _ (by omega)
  --> a : (if q < n then if p ≤ x ∧ x + 1 < q then r (x + 1 - p) (q - (x + 1)) u v w else 0 else 0) ≤ (if p ≤ x ∧ x + 1 < q then r (x + 1 - p) (q - (x + 1)) u v w else 0) + (C * if n ≤ x + 1 + B then 1 else 0) * (u ^ 2 + v ^ 2 + w ^ 2)
  have b := key (0 < p) (p ≤ x ∧ x + 1 < q) (x < B) (r (q - (x + 1)) (x + 1 - p) w v u)
    (by linarith [H.bound (q - (x + 1)) (x + 1 - p) w v u]) fun _ _ => H.far _ _ _ _ _ (by omega)
  --> b : (if 0 < p then if p ≤ x ∧ x + 1 < q then r (q - (x + 1)) (x + 1 - p) w v u else 0 else 0) ≤ (if p ≤ x ∧ x + 1 < q then r (q - (x + 1)) (x + 1 - p) w v u else 0) + (C * if x < B then 1 else 0) * (u ^ 2 + v ^ 2 + w ^ 2)
  unfold edge
  --> ⊢ … ≤ … + C * ((if x < B then 1 else 0) + if n ≤ x + 1 + B then 1 else 0) * (u ^ 2 + v ^ 2 + w ^ 2)
  linarith

noncomputable def cOcc (n : ℕ) (Ψ : Finset ℕ → ℝ) (x : ℕ) : ℝ :=
  if 0 < x ∧ x < n then FS n x x fun S => Ψ (insert x S) ^ 2 else 0

noncomputable def cHop (n : ℕ) (Ψ : Finset ℕ → ℝ) (x y : ℕ) : ℝ :=
  if 0 < x ∧ y < n then
    ∑ S ∈ (Ioo 0 n).powerset, if x ∉ S ∧ y ∉ S then (Ψ (insert x S) - Ψ (insert y S)) ^ 2 else 0
  else 0

noncomputable def allBoxes (X : Extra) (n : ℕ) (Ψ : Finset ℕ → ℝ) : ℝ :=
  BS n fun S p q => inBox X p (q - p) fun x y => Ψ (insert x (insert y S))

lemma chain (H : Splits r j1 j2 h C B) (T : TwoBody r j2 X) (n : ℕ) (Ψ : Finset ℕ → ℝ) :
    0 ≤ ∑ x ∈ range n, (h * cOcc n Ψ (x + 1) + j1 / 2 * cHop n Ψ (x + 1) (x + 2) - j2 / 2 * cHop n Ψ x (x + 2)
      + C * edge n B x * (cOcc n Ψ x + cOcc n Ψ (x + 1) + cOcc n Ψ (x + 2))) + allBoxes X n Ψ := by
  have a := BS_mono (n := n) fun S p q hp hq => two_body T hp hq fun x y => Ψ (insert x (insert y S))
  --> a : (BS n fun S p q => ∑ x ∈ range n, j2 / 2 * if p < x ∧ x + 2 < q then (Ψ (insert x (insert (x + 1) S)) - Ψ (insert (x + 1) (insert (x + 2) S))) ^ 2 else 0) ≤ BS n fun S p q => ((∑ y ∈ Ioo p q, TR r p y fun x => Ψ (insert x (insert y S))) + ∑ x ∈ Ioo p q, TL r x q fun y => Ψ (insert x (insert y S))) + inBox X p (q - p) fun x y => Ψ (insert x (insert y S))
  have b := BS_mono (n := n) fun S p q _ hq => ends (p := p) H hq fun x => Ψ (insert x S)
  --> b : (BS n fun S p q => (if q < n then TR r p q fun x => Ψ (insert x S) else 0) + if 0 < p then TL r p q fun x => Ψ (insert x S) else 0) ≤ BS n fun S p q => ((TR r p q fun x => Ψ (insert x S)) + TL r p q fun x => Ψ (insert x S)) + ∑ x ∈ range n, C * edge n B x * (cutf p q (fun x => Ψ (insert x S)) x ^ 2 + cutf p q (fun x => Ψ (insert x S)) (x + 1) ^ 2 + cutf p q (fun x => Ψ (insert x S)) (x + 2) ^ 2)
  have c := BS_mono (n := n) fun S p q _ hq => (one_body (p := p) H hq fun x => Ψ (insert x S)).le
  --> c : (BS n fun S p q => (TR r p q fun x => Ψ (insert x S)) + TL r p q fun x => Ψ (insert x S)) ≤ BS n fun S p q => ∑ x ∈ range n, (((h * if p < x + 1 ∧ x + 1 < q then Ψ (insert (x + 1) S) ^ 2 else 0) + j1 / 2 * if p < x + 1 ∧ x + 2 < q then (Ψ (insert (x + 1) S) - Ψ (insert (x + 2) S)) ^ 2 else 0) - j2 / 2 * if p < x ∧ x + 2 < q then (Ψ (insert x S) - Ψ (insert (x + 2) S)) ^ 2 else 0)
  have l := BS_left (n := n) fun S p q => TL r p q fun x => Ψ (insert x S)
  --> l : (BS n fun S p q => ∑ y ∈ Ioo p q, TL r y q fun x => Ψ (insert x (insert y S))) = BS n fun S p q => if 0 < p then TL r p q fun x => Ψ (insert x S) else 0
  have sw (x S) : (fun y => Ψ (insert x (insert y S))) = fun y => Ψ (insert y (insert x S)) :=
    funext fun y => by rw [insert_comm]
  simp only [sw] at a
  --> a : … ≤ BS n fun S p q => (… + ∑ x ∈ Ioo p q, TL r x q fun y => Ψ (insert y (insert x S))) + …
  rw [BS_add, BS_add, BS_right fun S p q => TR r p q fun x => Ψ (insert x S), l] at a
  --> a : … ≤ ((BS n fun S p q => if q < n then TR r p q fun x => Ψ (insert x S) else 0) + BS n fun S p q => if 0 < p then TL r p q fun x => Ψ (insert x S) else 0) + BS n fun S p q => …
  rw [BS_add, BS_add] at b
  --> b : ((BS n fun S p q => if q < n then TR r p q fun x => Ψ (insert x S) else 0) + BS n fun S p q => …) ≤ (BS n fun S p q => (TR r p q fun x => Ψ (insert x S)) + TL r p q fun x => Ψ (insert x S)) + BS n fun S p q => …
  have d := sub_nonneg.2 (a.trans (add_le_add (b.trans (add_le_add c le_rfl)) le_rfl))
  clear a b c l
  simp only [BS_sum, BS_add, BS_sub, BS_mul, cutf, ite_pow, zero_pow two_ne_zero] at d
  simp (disch := omega) only [BS_free] at d
  rw [add_sub_right_comm, ← sum_add_distrib, ← sum_sub_distrib] at d
  refine d.trans (add_le_add (le_of_eq (sum_congr rfl fun x _ => ?_)) le_rfl)
  --> x : ℕ;  x✝ : x ∈ range n  ⊢ (long)
  have e1 : cHop n Ψ (x + 1) (x + 2) = if 0 < x + 1 ∧ x + 2 < n then
      FS n (x + 1) (x + 2) fun S => (Ψ (insert (x + 1) S) - Ψ (insert (x + 2) S)) ^ 2 else 0 := by
    clear d
    exact if_congr Iff.rfl (sum_congr rfl fun S _ => if_congr (by grind) rfl rfl) rfl
  have e2 : cHop n Ψ x (x + 2) =
      (if 0 < x ∧ x + 2 < n then FS n x (x + 2) fun S => (Ψ (insert x S) - Ψ (insert (x + 2) S)) ^ 2 else 0) +
      if 0 < x ∧ x + 2 < n then FS n x (x + 2) fun S =>
        (Ψ (insert x (insert (x + 1) S)) - Ψ (insert (x + 1) (insert (x + 2) S))) ^ 2 else 0 := by
    clear d e1
    unfold cHop
    --> ⊢ (if 0 < x ∧ x + 2 < n then ∑ S ∈ (Ioo 0 n).powerset, if x ∉ S ∧ x + 2 ∉ S then … else 0 else 0) = (if 0 < x ∧ x + 2 < n then FS n x (x + 2) fun S => (Ψ (insert x S) - Ψ (insert (x + 2) S)) ^ 2 else 0) + …
    split_ifs with k
    --> k : 0 < x ∧ x + 2 < n  ⊢ (∑ S ∈ (Ioo 0 n).powerset, …) = (FS n x (x + 2) …) + …
    · have e := sum_insert_mem (U := Ioo 0 n) (x := x + 1) (by grind)
        fun S => if x ∉ S ∧ x + 2 ∉ S then (Ψ (insert x S) - Ψ (insert (x + 2) S)) ^ 2 else 0
      --> e : (∑ S ∈ (Ioo 0 n).powerset, if x + 1 ∈ S then if x ∉ S ∧ x + 2 ∉ S then (Ψ (insert x S) - Ψ (insert (x + 2) S)) ^ 2 else 0 else 0) = ∑ S ∈ (Ioo 0 n).powerset, if x + 1 ∉ S then if x ∉ insert (x + 1) S ∧ x + 2 ∉ insert (x + 1) S then (Ψ (insert x (insert (x + 1) S)) - Ψ (insert (x + 2) (insert (x + 1) S))) ^ 2 else 0 else 0
      rw [← sub_eq_zero, ← sum_sub_distrib] at e
      --> e : ∑ x_1 ∈ (Ioo 0 n).powerset, ((if x + 1 ∈ x_1 then if x ∉ x_1 ∧ x + 2 ∉ x_1 then (Ψ (insert x x_1) - Ψ (insert (x + 2) x_1)) ^ 2 else 0 else 0) - if x + 1 ∉ x_1 then if x ∉ insert (x + 1) x_1 ∧ x + 2 ∉ insert (x + 1) x_1 then (Ψ (insert x (insert (x + 1) x_1)) - Ψ (insert (x + 2) (insert (x + 1) x_1))) ^ 2 else 0 else 0) = 0
      rw [FS, FS, ← sum_add_distrib, ← sub_eq_zero, ← sum_sub_distrib]
      --> ⊢ ∑ x_1 ∈ (Ioo 0 n).powerset, ((if x ∉ x_1 ∧ x + 2 ∉ x_1 then (Ψ (insert x x_1) - Ψ (insert (x + 2) x_1)) ^ 2 else 0) - ((if ∀ z ∈ x_1, z < x ∨ x + 2 < z then (Ψ (insert x x_1) - Ψ (insert (x + 2) x_1)) ^ 2 else 0) + if ∀ z ∈ x_1, z < x ∨ x + 2 < z then (Ψ (insert x (insert (x + 1) x_1)) - Ψ (insert (x + 1) (insert (x + 2) x_1))) ^ 2 else 0)) = 0
      refine Eq.trans (sum_congr rfl fun S _ => ?_) e
      --> S : Finset ℕ;  x✝ : S ∈ (Ioo 0 n).powerset  ⊢ (long)
      clear e
      have : (∀ z ∈ S, z < x ∨ x + 2 < z) ↔ x + 1 ∉ S ∧ x ∉ S ∧ x + 2 ∉ S := by grind
      simp only [this]
      by_cases m : x + 1 ∈ S <;> simp [m, insert_comm (x + 1) (x + 2)]
    --> k : ¬(0 < x ∧ x + 2 < n)  ⊢ 0 = 0 + 0
    · simp
  rw [e1, e2]
  unfold cOcc
  ring

/-! ### Cutting the ring, and averaging over the place of the cut -/

variable {L : ℕ} [NeZero L]

def conf (z : ZMod L) (S : Finset ℕ) : ZMod L → Fin 2 := fun y => if (y - z).val + 1 ∈ S then 1 else 0

omit [NeZero L] in
lemma conf_apply (z : ZMod L) (S : Finset ℕ) {x : ℕ} (hx : x < L) : conf z S (z + x) = if x + 1 ∈ S then 1 else 0 := by
  simp [conf, Nat.mod_eq_of_lt hx]

lemma exists_offset (z y : ZMod L) : ∃ x < L, y = z + (x : ℕ) := ⟨(y - z).val, ZMod.val_lt _, by simp⟩

lemma sum_conf (z : ZMod L) (F : (ZMod L → Fin 2) → ℝ) : ∑ s, F s = ∑ S ∈ (Ioo 0 (L + 1)).powerset, F (conf z S) := by
  symm
  --> ⊢ ∑ S ∈ (Ioo 0 (L + 1)).powerset, F (conf z S) = ∑ s, F s
  refine sum_nbij' (conf z) (fun s => (Ioo 0 (L + 1)).filter fun x => s (z + (x - 1 : ℕ)) = 1) (by simp) (by simp) ?_ ?_
    (by simp)
  --> ⊢ ∀ a ∈ (Ioo 0 (L + 1)).powerset, {x ∈ Ioo 0 (L + 1) | conf z a (z + ↑(x - 1)) = 1} = a
  · intro S hS
    --> S : Finset ℕ;  hS : S ∈ (Ioo 0 (L + 1)).powerset
    --> ⊢ {x ∈ Ioo 0 (L + 1) | conf z S (z + ↑(x - 1)) = 1} = S
    ext x
    --> x : ℕ  ⊢ x ∈ {x ∈ Ioo 0 (L + 1) | conf z S (z + ↑(x - 1)) = 1} ↔ x ∈ S
    rw [mem_filter]
    --> ⊢ x ∈ Ioo 0 (L + 1) ∧ conf z S (z + ↑(x - 1)) = 1 ↔ x ∈ S
    by_cases hx : x ∈ Ioo 0 (L + 1)
    --> hx : x ∈ Ioo 0 (L + 1)
    · have := mem_Ioo.1 hx
      --> this : 0 < x ∧ x < L + 1
      rw [conf_apply _ _ (by omega), Nat.sub_add_cancel this.1]
      --> ⊢ x ∈ Ioo 0 (L + 1) ∧ (if x ∈ S then 1 else 0) = 1 ↔ x ∈ S
      simp [hx]
    --> hx : x ∉ Ioo 0 (L + 1)
    · exact ⟨fun h => (hx h.1).elim, fun h => (hx (mem_powerset.1 hS h)).elim⟩
  --> ⊢ ∀ a ∈ univ, conf z ({x ∈ Ioo 0 (L + 1) | a (z + ↑(x - 1)) = 1}) = a
  · intro s _
    --> s : ZMod L → Fin 2;  a✝ : s ∈ univ  ⊢ conf z ({x ∈ Ioo 0 (L + 1) | s (z + ↑(x - 1)) = 1}) = s
    funext y
    --> y : ZMod L  ⊢ conf z ({x ∈ Ioo 0 (L + 1) | s (z + ↑(x - 1)) = 1}) y = s y
    obtain ⟨x, hx, rfl⟩ := exists_offset z y
    --> x : ℕ;  hx : x < L  ⊢ conf z ({x ∈ Ioo 0 (L + 1) | s (z + ↑(x - 1)) = 1}) (z + ↑x) = s (z + ↑x)
    rw [conf_apply _ _ hx]
    --> ⊢ (if x + 1 ∈ {x ∈ Ioo 0 (L + 1) | s (z + ↑(x - 1)) = 1} then 1 else 0) = s (z + ↑x)
    simp [hx]
    --> ⊢ (if s (z + ↑x) = 1 then 1 else 0) = s (z + ↑x)
    split_ifs <;> omega

lemma sum_cOcc (ψ : (ZMod L → Fin 2) → ℝ) (x : ℕ) :
    ∑ z, cOcc (L + 1) (fun S => ψ (conf z S)) x = if 0 < x ∧ x < L + 1 then ∑ z, occ ψ z else 0 := by
  unfold cOcc
  --> ⊢ (∑ z, if 0 < x ∧ x < L + 1 then FS (L + 1) x x fun S => (fun S => ψ (conf z S)) (insert x S) ^ 2 else 0) = …
  split_ifs with h
  swap; /-> h : ¬(0 < x ∧ x < L + 1)  ⊢ ∑ x, 0 = 0 -/ · simp
  --> h : 0 < x ∧ x < L + 1
  --> ⊢ (∑ x_1, FS (L + 1) x x fun S => (fun S => ψ (conf x_1 S)) (insert x S) ^ 2) = ∑ z, occ ψ z
  obtain ⟨x, rfl⟩ := Nat.exists_eq_add_one.2 h.1
  --> h : 0 < x + 1 ∧ x + 1 < L + 1
  --> ⊢ (∑ x_1, FS (L + 1) (x + 1) (x + 1) fun S => (fun S => ψ (conf x_1 S)) (insert (x + 1) S) ^ 2) = ∑ z, occ ψ z
  rw [← Equiv.sum_comp (Equiv.addRight (x : ZMod L)) (occ ψ)]
  --> ⊢ … = ∑ i, occ ψ ((Equiv.addRight ↑x) i)
  refine sum_congr rfl fun z _ => ?_
  --> z : ZMod L;  x✝ : z ∈ univ
  --> ⊢ (FS (L + 1) (x + 1) (x + 1) fun S => (fun S => ψ (conf z S)) (insert (x + 1) S) ^ 2) = occ ψ ((Equiv.addRight ↑x) z)
  have e := sum_insert_mem (mem_Ioo.2 h) fun S => ψ (conf z S) ^ 2
  --> e : (∑ S ∈ (Ioo 0 (L + 1)).powerset, if x + 1 ∈ S then ψ (conf z S) ^ 2 else 0) = ∑ S ∈ (Ioo 0 (L + 1)).powerset, if x + 1 ∉ S then ψ (conf z (insert (x + 1) S)) ^ 2 else 0
  rw [occ, sum_conf z]
  --> ⊢ … = ∑ S ∈ (Ioo 0 (L + 1)).powerset, if conf z S ((Equiv.addRight ↑x) z) = 1 then ψ (conf z S) ^ 2 else 0
  refine Eq.trans ?_ (e.symm.trans ?_) <;> clear e <;> refine sum_congr rfl fun S _ => if_congr ?_ rfl rfl
  --> S : Finset ℕ;  x✝ : S ∈ (Ioo 0 (L + 1)).powerset  ⊢ (∀ z ∈ S, z < x + 1 ∨ x + 1 < z) ↔ x + 1 ∉ S
  · grind
  --> S : Finset ℕ;  x✝ : S ∈ (Ioo 0 (L + 1)).powerset  ⊢ x + 1 ∈ S ↔ conf z S ((Equiv.addRight ↑x) z) = 1
  · simp [conf_apply z S (show x < L by omega)]

lemma sum_cHop (ψ : (ZMod L → Fin 2) → ℝ) (x d : ℕ) (hd : 0 < d) :
    ∑ z, cHop (L + 1) (fun S => ψ (conf z S)) x (x + d) =
      if 0 < x ∧ x + d < L + 1 then (∑ z, hop ψ z (z + d)) / 2 else 0 := by
  unfold cHop
  --> ⊢ (∑ z, if 0 < x ∧ x + d < L + 1 then ∑ S ∈ (Ioo 0 (L + 1)).powerset, if x ∉ S ∧ x + d ∉ S then ((fun S => ψ (conf z S)) (insert x S) - (fun S => ψ (conf z S)) (insert (x + d) S)) ^ 2 else 0 else 0) = …
  split_ifs with h
  swap; /-> h : ¬(0 < x ∧ x + d < L + 1)  ⊢ ∑ x, 0 = 0 -/ · simp
  --> h : 0 < x ∧ x + d < L + 1
  --> ⊢ (∑ x_1, ∑ S ∈ (Ioo 0 (L + 1)).powerset, if x ∉ S ∧ x + d ∉ S then ((fun S => ψ (conf x_1 S)) (insert x S) - (fun S => ψ (conf x_1 S)) (insert (x + d) S)) ^ 2 else 0) = (∑ z, hop ψ z (z + ↑d)) / 2
  obtain ⟨x, rfl⟩ := Nat.exists_eq_add_one.2 h.1
  --> h : 0 < x + 1 ∧ x + 1 + d < L + 1
  --> ⊢ (∑ x_1, ∑ S ∈ (Ioo 0 (L + 1)).powerset, if x + 1 ∉ S ∧ x + 1 + d ∉ S then ((fun S => ψ (conf x_1 S)) (insert (x + 1) S) - (fun S => ψ (conf x_1 S)) (insert (x + 1 + d) S)) ^ 2 else 0) = (∑ z, hop ψ z (z + ↑d)) / 2
  rw [← Equiv.sum_comp (Equiv.addRight (x : ZMod L)) fun z => hop ψ z (z + d), sum_div]
  --> ⊢ … = ∑ i, hop ψ ((Equiv.addRight ↑x) i) ((Equiv.addRight ↑x) i + ↑d) / 2
  refine sum_congr rfl fun z _ => ?_
  --> z : ZMod L;  x✝ : z ∈ univ
  --> ⊢ (∑ S ∈ (Ioo 0 (L + 1)).powerset, if x + 1 ∉ S ∧ x + 1 + d ∉ S then ((fun S => ψ (conf z S)) (insert (x + 1) S) - (fun S => ψ (conf z S)) (insert (x + 1 + d) S)) ^ 2 else 0) = hop ψ ((Equiv.addRight ↑x) z) ((Equiv.addRight ↑x) z + ↑d) / 2
  have hx : x < L := by omega
  have hy : x + d < L := by omega
  have e := sum_insert_mem (U := Ioo 0 (L + 1)) (x := x + 1) (by grind) fun S => if x + d + 1 ∉ S then
    (ψ (conf z S) - ψ (conf z S ∘ Equiv.swap (z + x) (z + (x + d : ℕ)))) ^ 2 else 0
  --> e : (∑ S ∈ (Ioo 0 (L + 1)).powerset, if x + 1 ∈ S then if x + d + 1 ∉ S then (ψ (conf z S) - ψ (conf z S ∘ ⇑(Equiv.swap (z + ↑x) (z + ↑(x + d))))) ^ 2 else 0 else 0) = ∑ S ∈ (Ioo 0 (L + 1)).powerset, if x + 1 ∉ S then if x + d + 1 ∉ insert (x + 1) S then (ψ (conf z (insert (x + 1) S)) - ψ (conf z (insert (x + 1) S) ∘ ⇑(Equiv.swap (z + ↑x) (z + ↑(x + d))))) ^ 2 else 0 else 0
  simp only [Equiv.coe_addRight]
  --> ⊢ (∑ x_1 ∈ (Ioo 0 (L + 1)).powerset, if x + 1 ∉ x_1 ∧ x + 1 + d ∉ x_1 then (ψ (conf z (insert (x + 1) x_1)) - ψ (conf z (insert (x + 1 + d) x_1))) ^ 2 else 0) = hop ψ (z + ↑x) (z + ↑x + ↑d) / 2
  rw [add_assoc z, ← Nat.cast_add, hop_half, sum_conf z, mul_div_cancel_left₀ _ two_ne_zero, add_right_comm x]
  --> ⊢ (∑ x_1 ∈ (Ioo 0 (L + 1)).powerset, if x + 1 ∉ x_1 ∧ x + d + 1 ∉ x_1 then (ψ (conf z (insert (x + 1) x_1)) - ψ (conf z (insert (x + d + 1) x_1))) ^ 2 else 0) = ∑ S ∈ (Ioo 0 (L + 1)).powerset, if conf z S (z + ↑x) = 1 ∧ conf z S (z + ↑(x + d)) = 0 then (ψ (conf z S) - ψ (conf z S ∘ ⇑(Equiv.swap (z + ↑x) (z + ↑(x + d))))) ^ 2 else 0
  refine Eq.trans ?_ (e.symm.trans ?_) <;> clear e <;> refine sum_congr rfl fun S _ => ?_ <;> rw [← ite_and]
  --> S : Finset ℕ;  x✝ : S ∈ (Ioo 0 (L + 1)).powerset
  --> ⊢ (if x + 1 ∉ S ∧ x + d + 1 ∉ S then (ψ (conf z (insert (x + 1) S)) - ψ (conf z (insert (x + d + 1) S))) ^ 2 else 0) = if x + 1 ∉ S ∧ x + d + 1 ∉ insert (x + 1) S then (ψ (conf z (insert (x + 1) S)) - ψ (conf z (insert (x + 1) S) ∘ …)) ^ 2 else 0
  · refine if_ctx_congr (by grind) (fun k => ?_) fun _ => rfl
    --> k : x + 1 ∉ S ∧ x + d + 1 ∉ insert (x + 1) S
    --> ⊢ (ψ (conf z (insert (x + 1) S)) - ψ (conf z (insert (x + d + 1) S))) ^ 2 = (ψ (conf z (insert (x + 1) S)) - ψ (conf z (insert (x + 1) S) ∘ ⇑(Equiv.swap (z + ↑x) (z + ↑(x + d))))) ^ 2
    congr 3
    --> ⊢ conf z (insert (x + d + 1) S) = conf z (insert (x + 1) S) ∘ ⇑(Equiv.swap (z + ↑x) (z + ↑(x + d)))
    funext y
    --> y : ZMod L
    --> ⊢ conf z (insert (x + d + 1) S) y = (conf z (insert (x + 1) S) ∘ ⇑(Equiv.swap (z + ↑x) (z + ↑(x + d)))) y
    obtain ⟨y, hl, rfl⟩ := exists_offset z y
    --> y : ℕ;  hl : y < L  ⊢ conf z (insert (x + d + 1) S) (z + ↑y) = … (z + ↑y)
    simp only [Function.comp, Equiv.swap_apply_def, add_right_inj, cast_inj hl hx, cast_inj hl hy, apply_ite (conf z _),
      conf_apply z _ hl, conf_apply z _ hx, conf_apply z _ hy]
    --> ⊢ (if y + 1 ∈ insert (x + d + 1) S then 1 else 0) = if y = x then if x + d + 1 ∈ insert (x + 1) S then 1 else 0 else if y = x + d then if x + 1 ∈ insert (x + 1) S then 1 else 0 else if y + 1 ∈ insert (x + 1) S then 1 else 0
    grind
  --> S : Finset ℕ;  x✝ : S ∈ (Ioo 0 (L + 1)).powerset
  --> ⊢ (if x + 1 ∈ S ∧ x + d + 1 ∉ S then … else 0) = if conf z S (z + ↑x) = 1 ∧ conf z S (z + ↑(x + d)) = 0 then (ψ (conf z S) - ψ (conf z S ∘ ⇑(Equiv.swap (z + ↑x) (z + ↑(x + d))))) ^ 2 else 0
  · rw [conf_apply z _ hx, conf_apply z _ hy]
    --> ⊢ … = if (if x + 1 ∈ S then 1 else 0) = 1 ∧ (if x + d + 1 ∈ S then 1 else 0) = 0 then … else 0
    exact if_congr (by simp) rfl rfl

lemma sum_edge (n B : ℕ) : ∑ x ∈ range n, edge n B x ≤ 2 * B + 1 := by
  have a : #{x ∈ range n | x < B} ≤ #(range B) := card_le_card (by grind)
  have b : #{x ∈ range n | n ≤ x + 1 + B} ≤ #(Ico (n - (B + 1)) n) := card_le_card (by grind)
  simp only [edge, sum_add_distrib, sum_boole, card_range, Nat.card_Ico] at *
  --> a : #({x ∈ range n | x < B}) ≤ B;  b : #({x ∈ range n | n ≤ x + 1 + B}) ≤ n - (n - (B + 1))
  --> ⊢ ↑(#({x ∈ range n | x < B})) + ↑(#({x ∈ range n | n ≤ x + 1 + B})) ≤ 2 * ↑B + 1
  norm_cast
  --> ⊢ #({x ∈ range n | x < B}) + #({x ∈ range n | n ≤ x + 1 + B}) ≤ 2 * B + 1
  omega

theorem ring_bound {J : ℝ} (H : Splits r j1 (j1 * J) (j1 * h) C B) (T : TwoBody r (j1 * J) X) (h1 : 0 < j1) (hJ : 0 ≤ J)
    (hh : 0 ≤ h) (hB : 1 ≤ B) (ψ : (ZMod L → Fin 2) → ℝ) :
    0 ≤ (L + 1) * (j1 * ringE J h ψ) + (2 * B + 1) * ((2 * (j1 * J) + 3 * C) * ∑ z, occ ψ z)
      + ∑ z, allBoxes X (L + 1) fun S => ψ (conf z S) := by
  have a := sum_nonneg (s := univ) fun (z : ZMod L) _ => chain H T (L + 1) fun S => ψ (conf z S)
  --> a : 0 ≤ ∑ i, (∑ x ∈ range (L + 1), (j1 * h * cOcc (L + 1) (fun S => ψ (conf i S)) (x + 1) + j1 / 2 * cHop (L + 1) (fun S => ψ (conf i S)) (x + 1) (x + 2) - j1 * J / 2 * cHop (L + 1) (fun S => ψ (conf i S)) x (x + 2) + C * edge (L + 1) B x * (cOcc (L + 1) (fun S => ψ (conf i S)) x + cOcc (L + 1) (fun S => ψ (conf i S)) (x + 1) + cOcc (L + 1) (fun S => ψ (conf i S)) (x + 2))) + allBoxes X (L + 1) fun S => ψ (conf i S))
  have O : 0 ≤ ∑ z, occ ψ z := sum_nonneg fun z _ => occ_nonneg ψ z
  have A1 : 0 ≤ ∑ z, hop ψ z (z + 1) := sum_nonneg fun z _ => hop_nonneg ψ z _
  have A2 : ∑ z, hop ψ z (z + 2) ≤ 8 * ∑ z, occ ψ z := by
    have := sum_le_sum (s := univ) fun z _ => hop_le ψ z (z + 2)
    --> this : ∑ i, hop ψ i (i + 2) ≤ ∑ i, 4 * (occ ψ i + occ ψ (i + 2))
    have e : ∑ z, occ ψ (z + 2) = _ := Equiv.sum_comp (Equiv.addRight (2 : ZMod L)) (occ ψ)
    --> e : ∑ z, occ ψ (z + 2) = ∑ i, occ ψ i
    rw [← mul_sum, sum_add_distrib] at this
    --> this : ∑ i, hop ψ i (i + 2) ≤ 4 * (∑ x, occ ψ x + ∑ x, occ ψ (x + 2))
    linarith
  have hC := H.nonneg
  --> hC : 0 ≤ C
  rw [sum_add_distrib, sum_comm] at a
  --> a : 0 ≤ ∑ y ∈ range (L + 1), ∑ x, (j1 * h * cOcc (L + 1) (fun S => ψ (conf x S)) (y + 1) + j1 / 2 * cHop (L + 1) (fun S => ψ (conf x S)) (y + 1) (y + 2) - j1 * J / 2 * cHop (L + 1) (fun S => ψ (conf x S)) y (y + 2) + C * edge (L + 1) B y * (cOcc (L + 1) (fun S => ψ (conf x S)) y + cOcc (L + 1) (fun S => ψ (conf x S)) (y + 1) + cOcc (L + 1) (fun S => ψ (conf x S)) (y + 2))) + ∑ x, allBoxes X (L + 1) fun S => ψ (conf x S)
  refine a.trans (add_le_add ((sum_le_sum (g := fun x => j1 * ringE J h ψ
    + edge (L + 1) B x * ((2 * (j1 * J) + 3 * C) * ∑ z, occ ψ z)) fun x _ => ?_).trans ?_) le_rfl) <;> clear a
  --> x : ℕ;  x✝ : x ∈ range (L + 1)
  --> ⊢ ∑ x_1, (j1 * h * cOcc (L + 1) (fun S => ψ (conf x_1 S)) (x + 1) + j1 / 2 * cHop (L + 1) (fun S => ψ (conf x_1 S)) (x + 1) (x + 2) - j1 * J / 2 * cHop (L + 1) (fun S => ψ (conf x_1 S)) x (x + 2) + C * edge (L + 1) B x * (cOcc (L + 1) (fun S => ψ (conf x_1 S)) x + cOcc (L + 1) (fun S => ψ (conf x_1 S)) (x + 1) + cOcc (L + 1) (fun S => ψ (conf x_1 S)) (x + 2))) ≤ j1 * ringE J h ψ + edge (L + 1) B x * …
  · simp only [ringE, sum_add_distrib, sum_sub_distrib, ← mul_sum, ← sum_div, sum_cOcc,
      sum_cHop ψ (x + 1) 1 one_pos, sum_cHop ψ x 2 two_pos, Nat.cast_one, Nat.cast_ofNat]
    generalize ∑ z, occ ψ z = o, ∑ z, hop ψ z (z + 1) = a1, ∑ z, hop ψ z (z + 2) = a2 at *
    --> o a1 a2 : ℝ;  O : 0 ≤ o;  A1 : 0 ≤ a1;  A2 : a2 ≤ 8 * o  ⊢ (long)
    have p1 : 0 ≤ C * o := by positivity
    have p2 : 0 ≤ j1 * J * o := by positivity
    have p3 : 0 ≤ j1 * h * o := by positivity
    have p4 : 0 ≤ j1 * a1 := by positivity
    have p5 := mul_le_mul_of_nonneg_left A2 (mul_nonneg h1.le hJ)
    --> p5 : j1 * J * a2 ≤ j1 * J * (8 * o)  ⊢ (long)
    unfold edge
    split_ifs <;> first | omega | linarith
  --> ⊢ ∑ i ∈ range (L + 1), (j1 * ringE J h ψ + edge (L + 1) B i * …) ≤ (↑L + 1) * (j1 * ringE J h ψ) + (2 * ↑B + 1) * ((2 * (j1 * J) + 3 * C) * ∑ z, occ ψ z)
  · rw [sum_add_distrib, ← sum_mul _ (edge (L + 1) B), sum_const, card_range, nsmul_eq_mul]
    --> ⊢ ↑(L + 1) * (j1 * ringE J h ψ) + (∑ i ∈ range (L + 1), edge (L + 1) B i) * … ≤ …
    push_cast
    --> ⊢ (↑L + 1) * (j1 * ringE J h ψ) + … ≤ …
    gcongr
    --> ⊢ ∑ i ∈ range (L + 1), edge (L + 1) B i ≤ 2 * ↑B + 1
    exact sum_edge _ _

end Boxes

/-- Summed over the places of the cut, `f` is at most a constant times the number of magnons. -/
def Small (f : ℕ → (Finset ℕ → ℝ) → ℝ) : Prop :=
  ∃ C, ∀ (L : ℕ) [NeZero L] (ψ : (ZMod L → Fin 2) → ℝ), ∑ z, f (L + 1) (fun S => ψ (conf z S)) ≤ C * ∑ z, occ ψ z

theorem claim_of_twoBody {r : Share} {j1 h C b : ℝ} {B : ℕ} {X : Extra}
    (H : Splits r j1 (j1 * secondNeighbour) (j1 * h) C B) (hX : Small (allBoxes X))
    (T : TwoBody r (j1 * secondNeighbour) X) (h1 : 0 < j1) (hJ : 0 ≤ secondNeighbour) (hh : 0 ≤ h) (hB : 1 ≤ B)
    (hb : b < -h) : Claim b := by
  apply claim_of_ringE
  --> ⊢ ∀ᶠ (L : ℕ) in Filter.atTop, ∀ [inst : NeZero L] (ψ : (ZMod L → Fin 2) → ℝ), 0 ≤ ringE secondNeighbour (-b) ψ
  obtain ⟨D, hD⟩ := hX
  --> D : ℝ
  --> hD : ∀ (L : ℕ) [inst : NeZero L] (ψ : (ZMod L → Fin 2) → ℝ), (∑ z, allBoxes X (L + 1) fun S => ψ (conf z S)) ≤ D * ∑ z, occ ψ z
  have pos : 0 < j1 * (-b - h) := mul_pos h1 (by linarith)
  filter_upwards [tendsto_natCast_atTop_atTop.eventually_ge_atTop
    (((2 * B + 1) * (2 * (j1 * secondNeighbour) + 3 * C) + D) / (j1 * (-b - h)))] with L hL _ ψ
  --> L : ℕ;  hL : ((2 * ↑B + 1) * (2 * (j1 * secondNeighbour) + 3 * C) + D) / (j1 * (-b - h)) ≤ ↑L
  --> ψ : (ZMod L → Fin 2) → ℝ
  have a := ring_bound H T h1 hJ hh hB ψ
  --> a : 0 ≤ (↑L + 1) * (j1 * ringE secondNeighbour h ψ) + (2 * ↑B + 1) * ((2 * (j1 * secondNeighbour) + 3 * C) * ∑ z, occ ψ z) + ∑ z, allBoxes X (L + 1) fun S => ψ (conf z S)
  have O : 0 ≤ ∑ z, occ ψ z := sum_nonneg fun z _ => occ_nonneg ψ z
  have e : ringE secondNeighbour (-b) ψ = ringE secondNeighbour h ψ + (-b - h) * ∑ z, occ ψ z := by
    simp only [ringE, mul_sum, ← sum_add_distrib]
    --> ⊢ ∑ x, (hop ψ x (x + 1) / 4 - secondNeighbour * (hop ψ x (x + 2) / 4) + -b * occ ψ x) = ∑ x, (hop ψ x (x + 1) / 4 - secondNeighbour * (hop ψ x (x + 2) / 4) + h * occ ψ x + (-b - h) * occ ψ x)
    exact sum_congr rfl fun _ _ => by ring
  rw [div_le_iff₀ pos] at hL
  --> hL : (2 * ↑B + 1) * (2 * (j1 * secondNeighbour) + 3 * C) + D ≤ ↑L * (j1 * (-b - h))
  refine nonneg_of_mul_nonneg_right (a := (L + 1) * j1) ?_ (by positivity)
  --> ⊢ 0 ≤ (↑L + 1) * j1 * ringE secondNeighbour (-b) ψ
  rw [e]
  --> ⊢ 0 ≤ (↑L + 1) * j1 * (ringE secondNeighbour h ψ + (-b - h) * ∑ z, occ ψ z)
  linarith [mul_le_mul_of_nonneg_right hL O, mul_nonneg pos.le O, hD L ψ]

end Sat

/-! ## Pairs that are far apart

Beyond the separation `B` the energy is a sum of squares. Each is bounded below by its tangent at the exact bound state,
scaled by the local amplitude `p` of an adjacent pair. This loses nothing for the bound state itself. Its loss near the
walls is paid for by the gradient of `p`, since `p` vanishes there. -/
namespace Sat
open Finset

noncomputable def PP (l : ℕ) (p : ℕ → ℝ) (b x : ℕ) : ℝ := if b + 3 ≤ x ∧ x + 2 * b + 3 ≤ l then p x else 0

noncomputable def fl (g1 : ℝ) (l : ℕ) (ψ : ℕ → ℕ → ℝ) (p : ℕ → ℝ) (b : ℕ) (a1 a2 b1 b2 : ℝ) (x : ℕ) : ℝ :=
  2 * g1 * ((ψ (x + 2) b * b1 + ψ (x + 1) b * b2) * PP l p (b + 1) (x + 1)
    - ψ (x + 1) (b + 1) * (a1 * PP l p b (x + 2) + a2 * PP l p b (x + 1)))

noncomputable def Dn (N : ℕ) (p : ℕ → ℝ) : ℝ := ∑ x ∈ range N, (p x + p (x + 1)) ^ 2
noncomputable def Nn (N : ℕ) (p : ℕ → ℝ) : ℝ := ∑ x ∈ range N, p (x + 1) ^ 2

lemma Dn_nonneg (N p) : 0 ≤ Dn N p := sum_nonneg fun _ _ => sq_nonneg _
lemma Nn_nonneg (N p) : 0 ≤ Nn N p := sum_nonneg fun _ _ => sq_nonneg _

lemma hardy {N : ℕ} (p : ℕ → ℝ) (x k : ℕ) (h : x + k ≤ N) : (|p (x + k)| - |p x|) ^ 2 ≤ k * Dn N p := by
  have e := sum_range_sub (fun i => |p (x + i)|) k
  --> e : ∑ i ∈ range k, (|p (x + (i + 1))| - |p (x + i)|) = |p (x + k)| - |p (x + 0)|
  rw [add_zero] at e
  --> e : ∑ i ∈ range k, (|p (x + (i + 1))| - |p (x + i)|) = |p (x + k)| - |p x|
  rw [← e]
  --> ⊢ (∑ i ∈ range k, (|p (x + (i + 1))| - |p (x + i)|)) ^ 2 ≤ ↑k * Dn N p
  refine sq_sum_le_card_mul_sum_sq.trans ?_
  --> ⊢ ↑(#(range k)) * ∑ i ∈ range k, (|p (x + (i + 1))| - |p (x + i)|) ^ 2 ≤ ↑k * Dn N p
  rw [card_range]
  --> ⊢ ↑k * ∑ i ∈ range k, (|p (x + (i + 1))| - |p (x + i)|) ^ 2 ≤ ↑k * Dn N p
  refine mul_le_mul_of_nonneg_left ?_ (by positivity)
  --> ⊢ ∑ i ∈ range k, (|p (x + (i + 1))| - |p (x + i)|) ^ 2 ≤ Dn N p
  refine le_trans ?_ (sum_le_sum_of_subset_of_nonneg (s := Ico x (x + k)) (by clear e; grind) fun _ _ _ => sq_nonneg _)
  --> ⊢ ∑ i ∈ range k, (|p (x + (i + 1))| - |p (x + i)|) ^ 2 ≤ ∑ i ∈ Ico x (x + k), (p i + p (i + 1)) ^ 2
  rw [sum_Ico_eq_sum_range, Nat.add_sub_cancel_left]
  --> ⊢ ∑ i ∈ range k, (|p (x + (i + 1))| - |p (x + i)|) ^ 2 ≤ ∑ k ∈ range k, (p (x + k) + p (x + k + 1)) ^ 2
  refine sum_le_sum fun i _ => ?_
  --> i : ℕ;  x✝ : i ∈ range k  ⊢ (|p (x + (i + 1))| - |p (x + i)|) ^ 2 ≤ (p (x + i) + p (x + i + 1)) ^ 2
  rw [← add_assoc, sq_le_sq]
  --> ⊢ ||p (x + i + 1)| - |p (x + i)|| ≤ |p (x + i) + p (x + i + 1)|
  simpa [add_comm] using abs_abs_sub_abs_le_abs_sub (p (x + i + 1)) (-p (x + i))

section Tail
variable {l N B : ℕ} {p : ℕ → ℝ} {ψ : ℕ → ℕ → ℝ} {r : Share} {μ Δ g0 g1 : ℝ}

lemma masked (hN : l ≤ N) (hp : ∀ x, x = 0 ∨ l ≤ x + 1 → p x = 0) (b : ℕ) (c1 c2 c3 c4 c5 : ℝ) :
    ∑ x ∈ range N, (c1 * PP l p b (x + 2) + c2 * PP l p b (x + 1) + c3 * PP l p (b + 2) x
        + c4 * PP l p (b + 2) (x + 1) + c5 * PP l p (b + 1) (x + 1)) ^ 2 ≤
      ∑ x ∈ range N, (c1 * p (x + 2) + (c2 + c4 + c5) * p (x + 1) + c3 * p x) ^ 2
        + 8 * ((|c1| + |c2| + |c3| + |c4| + |c5|) ^ 2 * ((2 * b + 6 : ℕ) * Dn N p)) := by
  have D := Dn_nonneg N p
  --> D : 0 ≤ Dn N p
  let U := Ico (b + 1) (b + 5) ∪ Ico (l - (2 * b + 7)) (l - (2 * b + 3))
  have hU : (#(range N ∩ U) : ℝ) ≤ 8 := by
    norm_cast
    --> ⊢ #(range N ∩ U) ≤ 8
    refine (card_le_card inter_subset_right).trans ((card_union_le _ _).trans ?_)
    --> ⊢ #(Ico (b + 1) (b + 5)) + #(Ico (l - (2 * b + 7)) (l - (2 * b + 3))) ≤ 8
    simp only [Nat.card_Ico]; /-> ⊢ b + 5 - (b + 1) + (l - (2 * b + 3) - (l - (2 * b + 7))) ≤ 8 -/ omega
  refine le_trans ?_ (add_le_add le_rfl (mul_le_mul_of_nonneg_right hU (by positivity)))
  --> ⊢ … ≤ … + ↑(#(range N ∩ U)) * …
  rw [← nsmul_eq_mul #(range N ∩ U), ← sum_const, ← sum_ite_mem, ← sum_add_distrib]
  --> ⊢ … ≤ ∑ x ∈ range N, (… + if x ∈ U then … * (↑(2 * b + 6) * Dn N p) else 0)
  refine sum_le_sum fun x _ => ?_
  --> x : ℕ;  x✝ : x ∈ range N
  --> ⊢ (c1 * PP l p b (x + 2) + c2 * PP l p b (x + 1) + c3 * PP l p (b + 2) x + c4 * PP l p (b + 2) (x + 1) + c5 * PP l p (b + 1) (x + 1)) ^ 2 ≤ (c1 * p (x + 2) + (c2 + c4 + c5) * p (x + 1) + c3 * p x) ^ 2 + if x ∈ U then (|c1| + |c2| + |c3| + |c4| + |c5|) ^ 2 * (↑(2 * b + 6) * Dn N p) else 0
  split_ifs with h <;> simp only [U, mem_union, mem_Ico] at h
  --> h : b + 1 ≤ x ∧ x < b + 5 ∨ l - (2 * b + 7) ≤ x ∧ x < l - (2 * b + 3)
  --> ⊢ (c1 * PP l p b (x + 2) + c2 * PP l p b (x + 1) + c3 * PP l p (b + 2) x + c4 * PP l p (b + 2) (x + 1) + c5 * PP l p (b + 1) (x + 1)) ^ 2 ≤ (c1 * p (x + 2) + (c2 + c4 + c5) * p (x + 1) + c3 * p x) ^ 2 + (|c1| + |c2| + |c3| + |c4| + |c5|) ^ 2 * (↑(2 * b + 6) * Dn N p)
  · have k (c : ℝ) (b' y : ℕ) (h1 : x ≤ y) (h2 : y ≤ x + 2) :
        |c * PP l p b' y| ≤ |c| * √((2 * b + 6 : ℕ) * Dn N p) := by
      rw [abs_mul]
      --> ⊢ |c| * |PP l p b' y| ≤ |c| * √(↑(2 * b + 6) * Dn N p)
      refine mul_le_mul_of_nonneg_left ?_ (abs_nonneg _)
      --> ⊢ |PP l p b' y| ≤ √(↑(2 * b + 6) * Dn N p)
      unfold PP
      --> ⊢ |if b' + 3 ≤ y ∧ y + 2 * b' + 3 ≤ l then p y else 0| ≤ √(↑(2 * b + 6) * Dn N p)
      split_ifs with hy
      swap; /-> hy : ¬(b' + 3 ≤ y ∧ y + 2 * b' + 3 ≤ l)  ⊢ |0| ≤ √(↑(2 * b + 6) * Dn N p) -/ · rw [abs_zero]; /-> ⊢ 0 ≤ √(↑(2 * b + 6) * Dn N p) -/ positivity
      --> hy : b' + 3 ≤ y ∧ y + 2 * b' + 3 ≤ l  ⊢ |p y| ≤ √(↑(2 * b + 6) * Dn N p)
      apply Real.abs_le_sqrt
      --> ⊢ p y ^ 2 ≤ ↑(2 * b + 6) * Dn N p
      rcases h with h | h
      --> h : b + 1 ≤ x ∧ x < b + 5
      · have := hardy (N := N) p 0 y (by omega)
        --> this : (|p (0 + y)| - |p 0|) ^ 2 ≤ ↑y * Dn N p
        rw [hp 0 (.inl rfl), zero_add, abs_zero, sub_zero, sq_abs] at this
        --> this : p y ^ 2 ≤ ↑y * Dn N p
        exact this.trans (mul_le_mul_of_nonneg_right (Nat.cast_le.2 (by omega)) D)
      --> h : l - (2 * b + 7) ≤ x ∧ x < l - (2 * b + 3)
      · have := hardy (N := N) p y (l - 1 - y) (by omega)
        --> this : (|p (y + (l - 1 - y))| - |p y|) ^ 2 ≤ ↑(l - 1 - y) * Dn N p
        rw [hp (y + _) (by omega), abs_zero, zero_sub, neg_sq, sq_abs] at this
        --> this : p y ^ 2 ≤ ↑(l - 1 - y) * Dn N p
        exact this.trans (mul_le_mul_of_nonneg_right (Nat.cast_le.2 (by omega)) D)
    refine le_add_of_nonneg_of_le (sq_nonneg _) ?_
    --> ⊢ (c1 * PP l p b (x + 2) + c2 * PP l p b (x + 1) + c3 * PP l p (b + 2) x + c4 * PP l p (b + 2) (x + 1) + c5 * PP l p (b + 1) (x + 1)) ^ 2 ≤ (|c1| + |c2| + |c3| + |c4| + |c5|) ^ 2 * (↑(2 * b + 6) * Dn N p)
    rw [← Real.sq_sqrt (x := (2 * b + 6 : ℕ) * Dn N p) (by positivity), ← mul_pow]
    --> ⊢ … ≤ ((|c1| + |c2| + |c3| + |c4| + |c5|) * √(↑(2 * b + 6) * Dn N p)) ^ 2
    obtain ⟨_, _⟩ := abs_le.1 (k c1 b (x + 2) (by omega) (by omega))
    --> left✝ : -(|c1| * √(↑(2 * b + 6) * Dn N p)) ≤ c1 * PP l p b (x + 2)
    --> right✝ : c1 * PP l p b (x + 2) ≤ |c1| * √(↑(2 * b + 6) * Dn N p)
    obtain ⟨_, _⟩ := abs_le.1 (k c2 b (x + 1) (by omega) (by omega))
    --> left✝ : -(|c2| * √(↑(2 * b + 6) * Dn N p)) ≤ c2 * PP l p b (x + 1)
    --> right✝ : c2 * PP l p b (x + 1) ≤ |c2| * √(↑(2 * b + 6) * Dn N p)
    obtain ⟨_, _⟩ := abs_le.1 (k c3 (b + 2) x (by omega) (by omega))
    --> left✝ : -(|c3| * √(↑(2 * b + 6) * Dn N p)) ≤ c3 * PP l p (b + 2) x
    --> right✝ : c3 * PP l p (b + 2) x ≤ |c3| * √(↑(2 * b + 6) * Dn N p)
    obtain ⟨_, _⟩ := abs_le.1 (k c4 (b + 2) (x + 1) (by omega) (by omega))
    --> left✝ : -(|c4| * √(↑(2 * b + 6) * Dn N p)) ≤ c4 * PP l p (b + 2) (x + 1)
    --> right✝ : c4 * PP l p (b + 2) (x + 1) ≤ |c4| * √(↑(2 * b + 6) * Dn N p)
    obtain ⟨_, _⟩ := abs_le.1 (k c5 (b + 1) (x + 1) (by omega) (by omega))
    --> left✝ : -(|c5| * √(↑(2 * b + 6) * Dn N p)) ≤ c5 * PP l p (b + 1) (x + 1)
    --> right✝ : c5 * PP l p (b + 1) (x + 1) ≤ |c5| * √(↑(2 * b + 6) * Dn N p)
    apply sq_le_sq' <;> linarith
  --> h : ¬(b + 1 ≤ x ∧ x < b + 5 ∨ l - (2 * b + 7) ≤ x ∧ x < l - (2 * b + 3))
  --> ⊢ (c1 * PP l p b (x + 2) + c2 * PP l p b (x + 1) + c3 * PP l p (b + 2) x + c4 * PP l p (b + 2) (x + 1) + c5 * PP l p (b + 1) (x + 1)) ^ 2 ≤ (c1 * p (x + 2) + (c2 + c4 + c5) * p (x + 1) + c3 * p x) ^ 2 + 0
  · unfold PP
    --> ⊢ (((((c1 * if b + 3 ≤ x + 2 ∧ x + 2 + 2 * b + 3 ≤ l then p (x + 2) else 0) + c2 * if b + 3 ≤ x + 1 ∧ x + 1 + 2 * b + 3 ≤ l then p (x + 1) else 0) + c3 * if b + 2 + 3 ≤ x ∧ x + 2 * (b + 2) + 3 ≤ l then p x else 0) + c4 * if b + 2 + 3 ≤ x + 1 ∧ x + 1 + 2 * (b + 2) + 3 ≤ l then p (x + 1) else 0) + c5 * if b + 1 + 3 ≤ x + 1 ∧ x + 1 + 2 * (b + 1) + 3 ≤ l then p (x + 1) else 0) ^ 2 ≤ …
    by_cases a : b + 5 ≤ x ∧ x + 2 * b + 8 ≤ l
    --> a : b + 5 ≤ x ∧ x + 2 * b + 8 ≤ l
    · simp (disch := omega) only [if_pos]
      --> ⊢ (c1 * p (x + 2) + c2 * p (x + 1) + c3 * p x + c4 * p (x + 1) + c5 * p (x + 1)) ^ 2 ≤ …
      exact le_of_eq (by ring)
    --> a : ¬(b + 5 ≤ x ∧ x + 2 * b + 8 ≤ l)
    · simp (disch := omega) only [if_neg]
      --> ⊢ (c1 * 0 + c2 * 0 + c3 * 0 + c4 * 0 + c5 * 0) ^ 2 ≤ …
      simp [sq_nonneg]

lemma unmasked (hN : l ≤ N) (hp : ∀ x, x = 0 ∨ l ≤ x + 1 → p x = 0) (e0 e1 e2 : ℝ) :
    ∑ x ∈ range N, (e1 * p (x + 2) + e0 * p (x + 1) + e2 * p x) ^ 2 ≤
      (e0 - e1 - e2) ^ 2 * Nn N p + ((e0 - e1 - e2) * (e1 + e2) + 2 * e1 ^ 2 + 2 * e2 ^ 2) * Dn N p := by
  let G (x : ℕ) := ((e0 - e1 - e2) * e1 + 2 * e1 ^ 2) * (p x + p (x + 1)) ^ 2
    + (e0 - e1 - e2) * (e2 * p x ^ 2 - e1 * p (x + 1) ^ 2)
  have e : ∑ x ∈ range N, (G (x + 1) - G x) ≤ 0 := by
    rw [sum_range_sub]
    --> ⊢ G N - G 0 ≤ 0
    simp only [G, hp 0 (.inl rfl), hp N (by omega), hp (N + 1) (by omega)]
    --> ⊢ ((e0 - e1 - e2) * e1 + 2 * e1 ^ 2) * (0 + 0) ^ 2 + (e0 - e1 - e2) * (e2 * 0 ^ 2 - e1 * 0 ^ 2) - (((e0 - e1 - e2) * e1 + 2 * e1 ^ 2) * (0 + p (0 + 1)) ^ 2 + (e0 - e1 - e2) * (e2 * 0 ^ 2 - e1 * p (0 + 1) ^ 2)) ≤ 0
    linarith [sq_nonneg (e1 * p (0 + 1))]
  refine le_trans ?_ (add_le_of_nonpos_right e)
  --> ⊢ … ≤ … + ∑ x ∈ range N, (G (x + 1) - G x)
  simp only [Nn, Dn, mul_sum, ← sum_add_distrib]
  --> ⊢ … ≤ ∑ x ∈ range N, ((e0 - e1 - e2) ^ 2 * p (x + 1) ^ 2 + … * (p x + p (x + 1)) ^ 2 + (G (x + 1) - G x))
  refine sum_le_sum fun x _ => ?_
  --> x : ℕ;  x✝ : x ∈ range N  ⊢ … ≤ … + (G (x + 1) - G x)
  simp only [G, show x + 1 + 1 = x + 2 from rfl]
  --> ⊢ … ≤ … + (((e0 - e1 - e2) * e1 + 2 * e1 ^ 2) * (p (x + 1) + p (x + 2)) ^ 2 + (e0 - e1 - e2) * (e2 * p (x + 1) ^ 2 - e1 * p (x + 2) ^ 2) - (((e0 - e1 - e2) * e1 + 2 * e1 ^ 2) * (p x + p (x + 1)) ^ 2 + (e0 - e1 - e2) * (e2 * p x ^ 2 - e1 * p (x + 1) ^ 2)))
  linarith [sq_nonneg (e1 * (p (x + 1) + p (x + 2)) - e2 * (p x + p (x + 1)))]

lemma tangent {m : ℝ} (hm : 0 < m) (a w : ℝ) : 2 * a * w - w ^ 2 / m ≤ m * a ^ 2 := by
  have : m * a ^ 2 - (2 * a * w - w ^ 2 / m) = (m * a - w) ^ 2 / m := by field_simp; /-> ⊢ m ^ 2 * a ^ 2 - w * (m * a * 2 - w) = (m * a - w) ^ 2 -/ ring
  rw [← sub_nonneg, this]; /-> ⊢ 0 ≤ (m * a - w) ^ 2 / m -/ positivity

/-- A neighbour beyond `B` gets all of a magnon's energy if it is the nearer one. -/
structure Far (r : Share) (B : ℕ) (μ Δ g0 g1 : ℝ) : Prop where
  mu : 0 < μ
  gap : 0 < Δ
  nonneg : ∀ a b u v w, B < b → 0 ≤ r a b u v w
  eq : ∀ a b u v w, B < b → b < a → r a b u v w = μ * (g1 * (u + w) - g0 * v) ^ 2 + Δ * v ^ 2

lemma site_nonneg (H : Far r B μ Δ g0 g1) {b : ℕ} (hb : B ≤ b) (x : ℕ) : 0 ≤ site r l ψ x b := by
  unfold site
  --> ⊢ 0 ≤ if x + b + 2 < l then r (x + 1) (b + 1) (ψ x (b + 2)) (ψ (x + 1) (b + 1)) (ψ (x + 2) b) + r (l - (x + b + 2)) (b + 1) (ψ (x + 1) (b + 2)) (ψ (x + 1) (b + 1)) (ψ (x + 1) b) else 0
  split_ifs
  --> h✝ : x + b + 2 < l
  --> ⊢ 0 ≤ r (x + 1) (b + 1) (ψ x (b + 2)) (ψ (x + 1) (b + 1)) (ψ (x + 2) b) + r (l - (x + b + 2)) (b + 1) (ψ (x + 1) (b + 2)) (ψ (x + 1) (b + 1)) (ψ (x + 1) b)
  exacts [add_nonneg (H.nonneg _ _ _ _ _ (by omega)) (H.nonneg _ _ _ _ _ (by omega)), le_rfl]

lemma row (H : Far r B μ Δ g0 g1) (hψ : Inside l ψ) (hN : l ≤ N) (hp : ∀ x, x = 0 ∨ l ≤ x + 1 → p x = 0)
    {b : ℕ} (hb : B ≤ b) (a1 a2 b1 b2 c1 c2 E : ℝ) (hE : E = g1 * (a2 + c2) - g0 * (b1 + b2) - g1 * a1 - g1 * c1) :
    ∑ x ∈ range N, fl g1 l ψ p b a1 a2 b1 b2 x - ∑ x ∈ range N, fl g1 l ψ p (b + 1) b1 b2 c1 c2 x ≤
      ∑ x ∈ range N, site r l ψ x b + ((b1 ^ 2 + b2 ^ 2) / μ + E ^ 2 / (2 * Δ)) * Nn N p
      + ((E * (g1 * a1 + g1 * c1) + 2 * (g1 * a1) ^ 2 + 2 * (g1 * c1) ^ 2) / (2 * Δ)
        + 16 * (|g1 * a1| + |g1 * a2| + |g1 * c1| + |g1 * c2| + |-g0 * (b1 + b2)|) ^ 2 / (2 * Δ) * (b + 3)) * Dn N p := by
  have k := (masked hN hp b (g1 * a1) (g1 * a2) (g1 * c1) (g1 * c2) (-g0 * (b1 + b2))).trans
    (add_le_add (unmasked hN hp _ _ _) le_rfl)
  let v (x : ℕ) := g1 * a1 * PP l p b (x + 2) + g1 * a2 * PP l p b (x + 1) + g1 * c1 * PP l p (b + 2) x
    + g1 * c2 * PP l p (b + 2) (x + 1) + -g0 * (b1 + b2) * PP l p (b + 1) (x + 1)
  change ∑ x ∈ range N, v x ^ 2 ≤ _ at k
  --> k : ∑ x ∈ range N, v x ^ 2 ≤ (g1 * a2 + g1 * c2 + -g0 * (b1 + b2) - g1 * a1 - g1 * c1) ^ 2 * Nn N p + ((g1 * a2 + g1 * c2 + -g0 * (b1 + b2) - g1 * a1 - g1 * c1) * (g1 * a1 + g1 * c1) + 2 * (g1 * a1) ^ 2 + 2 * (g1 * c1) ^ 2) * Dn N p + 8 * ((|g1 * a1| + |g1 * a2| + |g1 * c1| + |g1 * c2| + |-g0 * (b1 + b2)|) ^ 2 * (↑(2 * b + 6) * Dn N p))
  have hΔ : 0 < 2 * Δ := by linarith [H.gap]
  let G (x : ℕ) := 2 * g1 * (ψ x (b + 2) * b1 * PP l p (b + 1) (x + 1) - ψ (x + 1) (b + 1) * c1 * PP l p (b + 2) x)
  have e : ∑ x ∈ range N, (G (x + 1) - G x) ≤ 0 := by
    rw [sum_range_sub]
    --> ⊢ G N - G 0 ≤ 0
    simp (disch := omega) only [G, PP, if_neg]
    --> ⊢ 2 * g1 * (ψ N (b + 2) * b1 * 0 - ψ (N + 1) (b + 1) * c1 * 0) - 2 * g1 * (ψ 0 (b + 2) * b1 * 0 - ψ (0 + 1) (b + 1) * c1 * 0) ≤ 0
    simp
  have m : ∑ x ∈ range N, fl g1 l ψ p b a1 a2 b1 b2 x - ∑ x ∈ range N, fl g1 l ψ p (b + 1) b1 b2 c1 c2 x ≤
      ∑ x ∈ range N, site r l ψ x b + (b1 ^ 2 + b2 ^ 2) / μ * Nn N p + (∑ x ∈ range N, v x ^ 2) / (2 * Δ) := by
    refine le_trans ?_ (add_le_of_nonpos_right e)
    --> ⊢ … ≤ … + ∑ x ∈ range N, (G (x + 1) - G x)
    clear e k
    simp only [Nn, mul_sum, sum_div, ← sum_add_distrib, ← sum_sub_distrib]
    --> ⊢ ∑ x ∈ range N, (fl g1 l ψ p b a1 a2 b1 b2 x - fl g1 l ψ p (b + 1) b1 b2 c1 c2 x) ≤ ∑ x ∈ range N, (site r l ψ x b + (b1 ^ 2 + b2 ^ 2) / μ * p (x + 1) ^ 2 + v x ^ 2 / (2 * Δ) + (G (x + 1) - G x))
    refine sum_le_sum fun x _ => ?_
    --> x : ℕ;  x✝ : x ∈ range N
    --> ⊢ fl g1 l ψ p b a1 a2 b1 b2 x - fl g1 l ψ p (b + 1) b1 b2 c1 c2 x ≤ … + (G (x + 1) - G x)
    have hμ := H.mu
    --> hμ : 0 < μ
    have t0 : (b1 ^ 2 + b2 ^ 2) / μ * PP l p (b + 1) (x + 1) ^ 2 ≤ (b1 ^ 2 + b2 ^ 2) / μ * p (x + 1) ^ 2 := by
      refine mul_le_mul_of_nonneg_left ?_ (by positivity)
      --> ⊢ PP l p (b + 1) (x + 1) ^ 2 ≤ p (x + 1) ^ 2
      unfold PP; /-> ⊢ (if b + 1 + 3 ≤ x + 1 ∧ x + 1 + 2 * (b + 1) + 3 ≤ l then p (x + 1) else 0) ^ 2 ≤ p (x + 1) ^ 2 -/ split_ifs <;> simp [sq_nonneg]
    by_cases h : b < x ∧ x + 2 * b + 3 < l
    --> h : b < x ∧ x + 2 * b + 3 < l
    · rw [site, if_pos (by omega), H.eq _ _ _ _ _ (by omega) (by omega), H.eq _ _ _ _ _ (by omega) (by omega)]
      --> ⊢ … ≤ μ * (g1 * (ψ x (b + 2) + ψ (x + 2) b) - g0 * ψ (x + 1) (b + 1)) ^ 2 + Δ * ψ (x + 1) (b + 1) ^ 2 + (μ * (g1 * (ψ (x + 1) (b + 2) + ψ (x + 1) b) - g0 * ψ (x + 1) (b + 1)) ^ 2 + Δ * ψ (x + 1) (b + 1) ^ 2) + … + v x ^ 2 / (2 * Δ) + (G (x + 1) - G x)
      have t1 := tangent hμ (g1 * (ψ x (b + 2) + ψ (x + 2) b) - g0 * ψ (x + 1) (b + 1)) (b1 * PP l p (b + 1) (x + 1))
      --> t1 : 2 * (g1 * (ψ x (b + 2) + ψ (x + 2) b) - g0 * ψ (x + 1) (b + 1)) * (b1 * PP l p (b + 1) (x + 1)) - (b1 * PP l p (b + 1) (x + 1)) ^ 2 / μ ≤ μ * (g1 * (ψ x (b + 2) + ψ (x + 2) b) - g0 * ψ (x + 1) (b + 1)) ^ 2
      have t2 := tangent hμ (g1 * (ψ (x + 1) (b + 2) + ψ (x + 1) b) - g0 * ψ (x + 1) (b + 1)) (b2 * PP l p (b + 1) (x + 1))
      --> t2 : 2 * (g1 * (ψ (x + 1) (b + 2) + ψ (x + 1) b) - g0 * ψ (x + 1) (b + 1)) * (b2 * PP l p (b + 1) (x + 1)) - (b2 * PP l p (b + 1) (x + 1)) ^ 2 / μ ≤ μ * (g1 * (ψ (x + 1) (b + 2) + ψ (x + 1) b) - g0 * ψ (x + 1) (b + 1)) ^ 2
      have t3 := tangent hΔ (ψ (x + 1) (b + 1)) (-v x)
      --> t3 : 2 * ψ (x + 1) (b + 1) * -v x - (-v x) ^ 2 / (2 * Δ) ≤ 2 * Δ * ψ (x + 1) (b + 1) ^ 2
      simp only [fl, G, v, show x + 1 + 1 = x + 2 from rfl, show b + 1 + 1 = b + 2 from rfl] at t3 ⊢
      --> t3 : 2 * ψ (x + 1) (b + 1) * -(g1 * a1 * PP l p b (x + 2) + g1 * a2 * PP l p b (x + 1) + g1 * c1 * PP l p (b + 2) x + g1 * c2 * PP l p (b + 2) (x + 1) + -g0 * (b1 + b2) * PP l p (b + 1) (x + 1)) - (-(g1 * a1 * PP l p b (x + 2) + g1 * a2 * PP l p b (x + 1) + g1 * c1 * PP l p (b + 2) x + g1 * c2 * PP l p (b + 2) (x + 1) + -g0 * (b1 + b2) * PP l p (b + 1) (x + 1))) ^ 2 / (2 * Δ) ≤ 2 * Δ * ψ (x + 1) (b + 1) ^ 2
      --> ⊢ (long)
      linear_combination t0 + t1 + t2 + t3
    --> h : ¬(b < x ∧ x + 2 * b + 3 < l)
    · have t1 := site_nonneg (l := l) (ψ := ψ) H hb x
      --> t1 : 0 ≤ site r l ψ x b
      simp (disch := omega) only [fl, G, v, PP, if_neg] at t0 ⊢
      --> t0 : (b1 ^ 2 + b2 ^ 2) / μ * 0 ^ 2 ≤ (b1 ^ 2 + b2 ^ 2) / μ * p (x + 1) ^ 2  ⊢ (long)
      linear_combination t0 + t1
  have k := div_le_div_of_nonneg_right k hΔ.le
  --> k : (∑ x ∈ range N, v x ^ 2) / (2 * Δ) ≤ (… + …) / (2 * Δ)
  subst hE
  --> ⊢ … ≤ ∑ x ∈ range N, site r l ψ x b + ((b1 ^ 2 + b2 ^ 2) / μ + (g1 * (a2 + c2) - g0 * (b1 + b2) - g1 * a1 - g1 * c1) ^ 2 / (2 * Δ)) * Nn N p + (((g1 * (a2 + c2) - g0 * (b1 + b2) - g1 * a1 - g1 * c1) * (g1 * a1 + g1 * c1) + 2 * (g1 * a1) ^ 2 + 2 * (g1 * c1) ^ 2) / (2 * Δ) + …) * Dn N p
  push_cast at k
  --> k : (∑ x ∈ range N, v x ^ 2) / (2 * Δ) ≤ (… + 8 * (… * ((2 * ↑b + 6) * Dn N p))) / (2 * Δ)
  linear_combination m + k

end Tail
end Sat

/-! ## The numerical facts give the two-magnon inequality in boxes of every length -/
namespace Sat
open Finset Numerics

noncomputable def pick (u v w : ℝ) (s : ℕ) : ℝ := if s = 0 then u else if s = 1 then v else w

noncomputable def sh : Share := fun a b u v w =>
  ∑ s ∈ range 3, ∑ t ∈ range 3, pick u v w s * share a b s t * pick u v w t

lemma sh_far {a b : ℕ} (h : B < b) (u v w : ℝ) :
    sh a b u v w = nearer a b * (mu * (g1 * (u + w) - g0 * v) ^ 2 + gap * v ^ 2) + contact b * v ^ 2 := by
  simp [sh, sum_range_succ, pick, share, moved, stencil, h.not_ge]
  --> ⊢ u * (nearer a b * mu * g1 * g1) * u + -(u * (nearer a b * mu * g1 * g0) * v) + u * (nearer a b * mu * g1 * g1) * w + (-(v * (nearer a b * mu * g0 * g1) * u) + v * (nearer a b * mu * g0 * g0 + (nearer a b * gap + contact b)) * v + -(v * (nearer a b * mu * g0 * g1) * w)) + (w * (nearer a b * mu * g1 * g1) * u + -(w * (nearer a b * mu * g1 * g0) * v) + w * (nearer a b * mu * g1 * g1) * w) = …
  ring

lemma far (F : Facts) : Far sh B mu gap g0 g1 := by
  obtain ⟨⟨hB, -⟩, ⟨h1, h2, -⟩, -⟩ := F
  --> hB : 2 ≤ B;  h1 : 0 < mu;  h2 : 0 < gap
  have c (b) (h : B < b) : contact b = 0 := by rw [contact, if_neg (by omega), if_neg (by omega)]
  refine ⟨h1, h2, fun a b u v w h => ?_, fun a b u v w h k => ?_⟩ <;> rw [sh_far h, c b h, nearer]
  --> a b : ℕ;  u v w : ℝ;  h : B < b
  --> ⊢ 0 ≤ (if b < a then 1 else if a = b then 1 / 2 else 0) * (mu * (g1 * (u + w) - g0 * v) ^ 2 + gap * v ^ 2) + 0 * v ^ 2
  · split_ifs <;> positivity
  --> a b : ℕ;  u v w : ℝ;  h : B < b;  k : b < a
  --> ⊢ (if b < a then 1 else if a = b then 1 / 2 else 0) * (mu * (g1 * (u + w) - g0 * v) ^ 2 + gap * v ^ 2) + 0 * v ^ 2 = mu * (g1 * (u + w) - g0 * v) ^ 2 + gap * v ^ 2
  · simp [k]

lemma share_cap {a a' b : ℕ} (hb : b ≤ B) (h : a = a' ∨ B < a ∧ B < a') : share a b = share a' b := by
  rcases h with rfl | ⟨h, k⟩
  --> ⊢ share a b = share a b
  · rfl
  --> h : B < a;  k : B < a'
  · funext s t
    --> s t : ℕ  ⊢ share a b s t = share a' b s t
    simp [share, moved, nearer, h.not_ge, k.not_ge, hb.trans_lt h, hb.trans_lt k]

lemma splits (F : Facts) : ∃ C, Splits sh j1 j2 field C B := by
  refine ⟨∑ k ∈ range (B + 2) ×ˢ range (B + 2), ∑ s ∈ range 3, ∑ t ∈ range 3, |share k.1 k.2 s t|,
    fun a b u v w => ?_, (far F).nonneg, by positivity, fun a b u v w => ?_⟩
  --> a b : ℕ;  u v w : ℝ
  --> ⊢ sh a b u v w + sh b a w v u = j2 / 2 * (u + w) ^ 2 - j1 / 2 * v * (u + w) + (field + j1 - 2 * j2 + wall j1 j2 a + wall j1 j2 b) * v ^ 2
  · have e : nearer b a = 1 - nearer a b := by unfold nearer; /-> ⊢ (if a < b then 1 else if b = a then 1 / 2 else 0) = 1 - if b < a then 1 else if a = b then 1 / 2 else 0 -/ split_ifs <;> first | omega | norm_num
    have c (b) : wall j1 j2 b = contact b := rfl
    simp [sh, sum_range_succ, pick, share, stencil, e, c]
    simp only [field, j1, j2]
    ring
  --> a b : ℕ;  u v w : ℝ
  --> ⊢ 0 ≤ sh a b u v w + (∑ k ∈ range (B + 2) ×ˢ range (B + 2), ∑ s ∈ range 3, ∑ t ∈ range 3, |share k.1 k.2 s t|) * (u ^ 2 + v ^ 2 + w ^ 2)
  · by_cases hb : B < b
    --> hb : B < b
    · exact add_nonneg ((far F).nonneg _ _ _ _ _ hb) (by positivity)
    --> hb : ¬B < b
    refine le_trans ?_ (add_le_add le_rfl (mul_le_mul_of_nonneg_right (single_le_sum (a := (min a (B + 1), b))
      (fun _ _ => by positivity) (by simp only [mem_product, mem_range]; omega)) (by positivity)))
    --> ⊢ 0 ≤ sh a b u v w + (∑ s ∈ range 3, ∑ t ∈ range 3, |share (min a (B + 1), b).1 (min a (B + 1), b).2 s t|) * (u ^ 2 + v ^ 2 + w ^ 2)
    simp only [sh, share_cap (a := min a (B + 1)) (a' := a) (not_lt.1 hb) (by omega), sum_mul, ← sum_add_distrib]
    --> ⊢ 0 ≤ ∑ x ∈ range 3, ∑ x_1 ∈ range 3, (pick u v w x * share a b x x_1 * pick u v w x_1 + |share a b x x_1| * (u ^ 2 + v ^ 2 + w ^ 2))
    refine sum_nonneg fun s _ => sum_nonneg fun t _ => ?_
    --> s : ℕ;  x✝¹ : s ∈ range 3;  t : ℕ;  x✝ : t ∈ range 3
    --> ⊢ 0 ≤ pick u v w s * share a b s t * pick u v w t + |share a b s t| * (u ^ 2 + v ^ 2 + w ^ 2)
    have k (s) : pick u v w s ^ 2 ≤ u ^ 2 + v ^ 2 + w ^ 2 := by
      unfold pick; /-> ⊢ (if s = 0 then u else if s = 1 then v else w) ^ 2 ≤ u ^ 2 + v ^ 2 + w ^ 2 -/ split_ifs <;> linarith [sq_nonneg u, sq_nonneg v, sq_nonneg w]
    have : |pick u v w s * pick u v w t| ≤ u ^ 2 + v ^ 2 + w ^ 2 := by
      rw [abs_le]
      --> ⊢ -(u ^ 2 + v ^ 2 + w ^ 2) ≤ pick u v w s * pick u v w t ∧ pick u v w s * pick u v w t ≤ u ^ 2 + v ^ 2 + w ^ 2
      constructor <;> linarith [k s, k t, sq_nonneg (pick u v w s + pick u v w t), sq_nonneg (pick u v w s - pick u v w t)]
    have := mul_le_mul_of_nonneg_left this (abs_nonneg (share a b s t))
    --> this : |share a b s t| * |pick u v w s * pick u v w t| ≤ |share a b s t| * (u ^ 2 + v ^ 2 + w ^ 2)
    rw [← abs_mul] at this
    --> this : |share a b s t * (pick u v w s * pick u v w t)| ≤ |share a b s t| * (u ^ 2 + v ^ 2 + w ^ 2)
    linarith [(abs_le.1 this).1]

lemma tail (F : Facts) {l N : ℕ} {ψ : ℕ → ℕ → ℝ} (hψ : Inside l ψ) (hN : l ≤ N) (k : ℕ) :
    ∀ (b : ℕ) (p : ℕ → ℝ), (∀ x, x = 0 ∨ l ≤ x + 1 → p x = 0) → B ≤ b → l ≤ b + 2 * k →
    ∑ x ∈ range N, fl g1 l ψ p b (test 0 0) (test 0 1) (test 1 0) (test 1 1) x ≤
      ∑ c ∈ Ico b (b + 2 * k), ∑ x ∈ range N, site sh l ψ x c + C0 * Nn N p + (K0 + K1 * b) * Dn N p := by
  have H := far F
  --> H : Far sh B mu gap g0 g1
  obtain ⟨-, -, -, ⟨n0, n1, n2⟩, f0, f2, f1, -⟩ := F
  --> n0 : 0 ≤ C0;  n1 : 0 ≤ K0;  n2 : 0 ≤ K1;  f0 : cost0 0 + cost0 1 + C0 * num ^ 2 / den ^ 2 ≤ C0
  --> f2 : cost2 0 + cost2 1 + K1 * num ^ 2 / den ^ 2 ≤ K1
  --> f1 : cost1 0 + cost1 1 + 3 * cost2 0 + 4 * cost2 1 + (K0 + 2 * K1) * num ^ 2 / den ^ 2 ≤ K0
  induction k with
  | zero =>
    --> ⊢ ∀ (b : ℕ) (p : ℕ → ℝ), … → B ≤ b → l ≤ b + 2 * 0 → … ≤ ∑ c ∈ Ico b (b + 2 * 0), ∑ x ∈ range N, site sh l ψ x c + C0 * Nn N p + (K0 + K1 * ↑b) * Dn N p
    intro b p _ _ h
    --> b : ℕ;  p : ℕ → ℝ;  a✝¹ : ∀ (x : ℕ), x = 0 ∨ l ≤ x + 1 → p x = 0;  a✝ : B ≤ b;  h : l ≤ b + 2 * 0
    have := Nn_nonneg N p
    --> this : 0 ≤ Nn N p
    have := Dn_nonneg N p
    --> this : 0 ≤ Dn N p
    simp (disch := omega) only [fl, PP, if_neg]
    --> ⊢ ∑ x ∈ range N, 2 * g1 * ((ψ (x + 2) b * test 1 0 + ψ (x + 1) b * test 1 1) * 0 - ψ (x + 1) (b + 1) * (test 0 0 * 0 + test 0 1 * 0)) ≤ …
    simp
    --> ⊢ 0 ≤ C0 * Nn N p + (K0 + K1 * ↑b) * Dn N p
    positivity
  | succ k ih =>
    --> ih : ∀ (b : ℕ) (p : ℕ → ℝ), (∀ (x : ℕ), x = 0 ∨ l ≤ x + 1 → p x = 0) → B ≤ b → l ≤ b + 2 * k → ∑ x ∈ range N, fl g1 l ψ p b (test 0 0) (test 0 1) (test 1 0) (test 1 1) x ≤ ∑ c ∈ Ico b (b + 2 * k), ∑ x ∈ range N, site sh l ψ x c + C0 * Nn N p + (K0 + K1 * ↑b) * Dn N p
    --> ⊢ ∀ (b : ℕ) (p : ℕ → ℝ), … → B ≤ b → l ≤ b + 2 * (k + 1) → … ≤ ∑ c ∈ Ico b (b + 2 * (k + 1)), ∑ x ∈ range N, site sh l ψ x c + C0 * Nn N p + (K0 + K1 * ↑b) * Dn N p
    intro b p hp hb h
    --> b : ℕ;  p : ℕ → ℝ;  hp : ∀ (x : ℕ), x = 0 ∨ l ≤ x + 1 → p x = 0;  hb : B ≤ b;  h : l ≤ b + 2 * (k + 1)
    have R (b : ℕ) (hb : B ≤ b) (i : ℕ) : _ ≤ _ + cost0 i * _ + (cost1 i + cost2 i * _) * _ :=
      row H hψ hN hp hb (test i 0) (test i 1) (test (i + 1) 0) (test (i + 1) 1) (test (i + 2) 0) (test (i + 2) 1)
        (defect i) rfl
    --> R : ∀ (b : ℕ), B ≤ b → ∀ (i : ℕ), ∑ x ∈ range N, fl g1 l ψ p b (test i 0) (test i 1) (test (i + 1) 0) (test (i + 1) 1) x - ∑ x ∈ range N, fl g1 l ψ p (b + 1) (test (i + 1) 0) (test (i + 1) 1) (test (i + 2) 0) (test (i + 2) 1) x ≤ ∑ x ∈ range N, site sh l ψ x b + cost0 i * Nn N p + (cost1 i + cost2 i * (↑b + 3)) * Dn N p
    have r0 := R b hb 0
    --> r0 : ∑ x ∈ range N, fl g1 l ψ p b (test 0 0) (test 0 1) (test (0 + 1) 0) (test (0 + 1) 1) x - ∑ x ∈ range N, fl g1 l ψ p (b + 1) (test (0 + 1) 0) (test (0 + 1) 1) (test (0 + 2) 0) (test (0 + 2) 1) x ≤ ∑ x ∈ range N, site sh l ψ x b + cost0 0 * Nn N p + (cost1 0 + cost2 0 * (↑b + 3)) * Dn N p
    have r1 := R (b + 1) (by omega) 1
    --> r1 : ∑ x ∈ range N, fl g1 l ψ p (b + 1) (test 1 0) (test 1 1) (test (1 + 1) 0) (test (1 + 1) 1) x - ∑ x ∈ range N, fl g1 l ψ p (b + 1 + 1) (test (1 + 1) 0) (test (1 + 1) 1) (test (1 + 2) 0) (test (1 + 2) 1) x ≤ ∑ x ∈ range N, site sh l ψ x (b + 1) + cost0 1 * Nn N p + (cost1 1 + cost2 1 * (↑(b + 1) + 3)) * Dn N p
    have r2 := ih (b + 1 + 1) (fun x => -(num / den) * p x) (fun x hx => by simp [hp x hx]) (by omega) (by omega)
    --> r2 : ∑ x ∈ range N, fl g1 l ψ (fun x => -(num / den) * p x) (b + 1 + 1) (test 0 0) (test 0 1) (test 1 0) (test 1 1) x ≤ (∑ c ∈ Ico (b + 1 + 1) (b + 1 + 1 + 2 * k), ∑ x ∈ range N, site sh l ψ x c + C0 * Nn N fun x => -(num / den) * p x) + (K0 + K1 * ↑(b + 1 + 1)) * Dn N fun x => -(num / den) * p x
    have e0 (x) : fl g1 l ψ (fun x => -(num / den) * p x) (b + 1 + 1) (test 0 0) (test 0 1) (test 1 0) (test 1 1) x =
        fl g1 l ψ p (b + 1 + 1) (test 2 0) (test 2 1) (test 3 0) (test 3 1) x := by
      have (c : ℝ) (b x) : PP l (fun x => c * p x) b x = c * PP l p b x := by simp [PP]
      simp only [fl, this]
      simp only [test, Nat.reduceLT, if_true, if_false, Nat.reduceSub, Nat.reduceMul, Nat.reduceAdd]
      ring
    have e1 (c : ℝ) : Nn N (fun x => c * p x) = c ^ 2 * Nn N p := by simp only [Nn, mul_sum, mul_pow]
    have e2 (c : ℝ) : Dn N (fun x => c * p x) = c ^ 2 * Dn N p := by simp only [Dn, ← mul_add, mul_sum, mul_pow]
    simp only [e0, e1, e2] at r2
    --> r2 : ∑ x ∈ range N, fl g1 l ψ p (b + 1 + 1) (test 2 0) (test 2 1) (test 3 0) (test 3 1) x ≤ … + C0 * ((-(num / den)) ^ 2 * Nn N p) + (K0 + K1 * ↑(b + 1 + 1)) * ((-(num / den)) ^ 2 * Dn N p)
    rw [sum_eq_sum_Ico_succ_bot (by omega), sum_eq_sum_Ico_succ_bot (by omega),
      show b + 2 * (k + 1) = b + 1 + 1 + 2 * k by ring]
    --> ⊢ … ≤ ∑ x ∈ range N, site sh l ψ x b + (∑ x ∈ range N, site sh l ψ x (b + 1) + ∑ k ∈ Ico (b + 1 + 1) (b + 1 + 1 + 2 * k), ∑ x ∈ range N, site sh l ψ x k) + C0 * Nn N p + (K0 + K1 * ↑b) * Dn N p
    simp only [Nat.reduceAdd] at r0 r1
    --> r0 : ∑ x ∈ range N, fl g1 l ψ p b (test 0 0) (test 0 1) (test 1 0) (test 1 1) x - ∑ x ∈ range N, fl g1 l ψ p (b + 1) (test 1 0) (test 1 1) (test 2 0) (test 2 1) x ≤ …
    --> r1 : ∑ x ∈ range N, fl g1 l ψ p (b + 1) (test 1 0) (test 1 1) (test 2 0) (test 2 1) x - ∑ x ∈ range N, fl g1 l ψ p (b + 1 + 1) (test 2 0) (test 2 1) (test 3 0) (test 3 1) x ≤ …
    push_cast at r1 r2
    --> r1 : … ≤ … + (cost1 1 + cost2 1 * (↑b + 1 + 3)) * Dn N p
    --> r2 : … ≤ … + (K0 + K1 * (↑b + 1 + 1)) * ((-(num / den)) ^ 2 * Dn N p)
    have D := Dn_nonneg N p
    --> D : 0 ≤ Dn N p
    linear_combination r0 + r1 + r2 + mul_le_mul_of_nonneg_right f0 (Nn_nonneg N p) + mul_le_mul_of_nonneg_right f1 D
      + mul_le_mul_of_nonneg_right f2 (mul_nonneg (Nat.cast_nonneg b) D)

noncomputable def wallCol (x0 z : ℕ) (φ : ℕ → ℕ → ℝ) (x : ℕ) : ℝ :=
  ∑ t ∈ range hops, φ x (shape t 0 + 1) * nearwall x0 z x t * φ (x + shape t 1) (shape t 2 + 1)

noncomputable def spot (l t r : ℕ) : ℕ := (if r % 2 = 0 then 1 else l - extent t r) + before r

noncomputable def extra : Extra := fun l ψ => ∑ t ∈ range hops, ∑ r ∈ range places, amount (t * places + r) *
  if extent t r < l then ψ (spot l t r) (shape t 0 + 1) * ψ (spot l t r + shape t 1) (shape t 2 + 1) else 0

lemma sum_wallCol {l N : ℕ} (hN : l ≤ N) (ψ : ℕ → ℕ → ℝ) : ∑ x ∈ range N, wallCol 0 l ψ x = extra l ψ := by
  simp only [wallCol, nearwall, mul_sum, sum_mul]
  --> ⊢ ∑ x ∈ range N, ∑ x_1 ∈ range hops, ∑ i ∈ range places, (ψ x (shape x_1 0 + 1) * if before i < 0 + x ∧ x + reach x_1 + after i < l ∧ (i % 2 = 0 ∧ before i + 1 = 0 + x ∨ i % 2 = 1 ∧ x + reach x_1 + after i + 1 = l) then amount (x_1 * places + i) else 0) * ψ (x + shape x_1 1) (shape x_1 2 + 1) = extra l ψ
  rw [sum_comm]
  --> ⊢ ∑ y ∈ range hops, ∑ x ∈ range N, ∑ i ∈ range places, (ψ x (shape y 0 + 1) * if before i < 0 + x ∧ x + reach y + after i < l ∧ (i % 2 = 0 ∧ before i + 1 = 0 + x ∨ i % 2 = 1 ∧ x + reach y + after i + 1 = l) then amount (y * places + i) else 0) * ψ (x + shape y 1) (shape y 2 + 1) = extra l ψ
  refine sum_congr rfl fun t _ => ?_
  --> t : ℕ;  x✝ : t ∈ range hops
  --> ⊢ ∑ x ∈ range N, ∑ i ∈ range places, (ψ x (shape t 0 + 1) * if before i < 0 + x ∧ x + reach t + after i < l ∧ (i % 2 = 0 ∧ before i + 1 = 0 + x ∨ i % 2 = 1 ∧ x + reach t + after i + 1 = l) then amount (t * places + i) else 0) * ψ (x + shape t 1) (shape t 2 + 1) = ∑ r ∈ range places, amount (t * places + r) * if extent t r < l then ψ (spot l t r) (shape t 0 + 1) * ψ (spot l t r + shape t 1) (shape t 2 + 1) else 0
  rw [sum_comm]
  --> ⊢ ∑ y ∈ range places, ∑ x ∈ range N, (ψ x (shape t 0 + 1) * if before y < 0 + x ∧ x + reach t + after y < l ∧ (y % 2 = 0 ∧ before y + 1 = 0 + x ∨ y % 2 = 1 ∧ x + reach t + after y + 1 = l) then amount (t * places + y) else 0) * ψ (x + shape t 1) (shape t 2 + 1) = …
  refine sum_congr rfl fun r _ => ?_
  --> r : ℕ;  x✝ : r ∈ range places
  --> ⊢ ∑ x ∈ range N, (ψ x (shape t 0 + 1) * if before r < 0 + x ∧ x + reach t + after r < l ∧ (r % 2 = 0 ∧ before r + 1 = 0 + x ∨ r % 2 = 1 ∧ x + reach t + after r + 1 = l) then amount (t * places + r) else 0) * ψ (x + shape t 1) (shape t 2 + 1) = …
  have e : extent t r = before r + reach t + after r + 1 := rfl
  have s : r % 2 = 0 ∧ spot l t r = 1 + before r ∨ r % 2 = 1 ∧ spot l t r = l - extent t r + before r := by
    unfold spot; /-> ⊢ r % 2 = 0 ∧ (if r % 2 = 0 then 1 else l - extent t r) + before r = 1 + before r ∨ r % 2 = 1 ∧ (if r % 2 = 0 then 1 else l - extent t r) + before r = l - extent t r + before r -/ split_ifs <;> omega
  by_cases h : extent t r < l
  --> h : extent t r < l
  · rw [sum_eq_single_of_mem (spot l t r) (mem_range.2 (by omega)), if_pos (by omega), if_pos h]
    --> ⊢ ψ (spot l t r) (shape t 0 + 1) * amount (t * places + r) * … = amount (t * places + r) * (ψ (spot l t r) (shape t 0 + 1) * ψ (spot l t r + shape t 1) (shape t 2 + 1))
    · ring
    --> ⊢ ∀ b ∈ range N, b ≠ spot l t r → (ψ b (shape t 0 + 1) * if before r < 0 + b ∧ b + reach t + after r < l ∧ (r % 2 = 0 ∧ before r + 1 = 0 + b ∨ r % 2 = 1 ∧ b + reach t + after r + 1 = l) then amount (t * places + r) else 0) * ψ (b + shape t 1) (shape t 2 + 1) = 0
    · intro x _ hx
      --> x : ℕ;  a✝ : x ∈ range N;  hx : x ≠ spot l t r
      --> ⊢ (ψ x (shape t 0 + 1) * if before r < 0 + x ∧ x + reach t + after r < l ∧ (r % 2 = 0 ∧ before r + 1 = 0 + x ∨ r % 2 = 1 ∧ x + reach t + after r + 1 = l) then amount (t * places + r) else 0) * ψ (x + shape t 1) (shape t 2 + 1) = 0
      rw [if_neg (by omega)]; /-> ⊢ ψ x (shape t 0 + 1) * 0 * ψ (x + shape t 1) (shape t 2 + 1) = 0 -/ ring
  --> h : ¬extent t r < l
  · rw [if_neg h, mul_zero]
    --> ⊢ ∑ x ∈ range N, (ψ x (shape t 0 + 1) * if before r < 0 + x ∧ x + reach t + after r < l ∧ (r % 2 = 0 ∧ before r + 1 = 0 + x ∨ r % 2 = 1 ∧ x + reach t + after r + 1 = l) then amount (t * places + r) else 0) * ψ (x + shape t 1) (shape t 2 + 1) = 0
    exact sum_eq_zero fun x _ => by rw [if_neg (by omega)]; /-> x : ℕ;  x✝ : x ∈ range N  ⊢ ψ x (shape t 0 + 1) * 0 * ψ (x + shape t 1) (shape t 2 + 1) = 0 -/ ring

lemma shapes (F : Facts) {t : ℕ} (ht : t ∈ range hops) : room ≤ B + 2 ∧ shape t 0 ≤ B ∧ shape t 1 ≤ 2 ∧ shape t 2 ≤ B := by
  obtain ⟨-, -, -, -, -, -, -, -, -, -, ⟨a, b⟩, -⟩ := F
  --> a : room ≤ B + 2;  b : ∀ t < hops, shape t 0 ≤ B ∧ shape t 1 ≤ 2 ∧ shape t 2 ≤ B
  exact ⟨a, b t (mem_range.1 ht)⟩

lemma wallCol_cap (F : Facts) {x0 z y l x : ℕ} (ψ : ℕ → ℕ → ℝ) (h0 : x0 = y ∨ B + 4 ≤ x0 ∧ x0 ≤ y)
    (hz : z = l - y ∨ x + 2 * B + 7 ≤ z ∧ z ≤ l - y) : wallCol x0 z (fun x => ψ (y + x)) x = wallCol 0 l ψ (y + x) := by
  refine sum_congr rfl fun t ht => ?_
  --> t : ℕ;  ht : t ∈ range hops
  --> ⊢ (fun x => ψ (y + x)) x (shape t 0 + 1) * nearwall x0 z x t * (fun x => ψ (y + x)) (x + shape t 1) (shape t 2 + 1) = ψ (y + x) (shape t 0 + 1) * nearwall 0 l (y + x) t * ψ (y + x + shape t 1) (shape t 2 + 1)
  have := shapes F ht
  --> this : room ≤ B + 2 ∧ shape t 0 ≤ B ∧ shape t 1 ≤ 2 ∧ shape t 2 ≤ B
  have : reach t ≤ B + 3 := by unfold reach; /-> ⊢ max (shape t 0) (shape t 1 + shape t 2) + 1 ≤ B + 3 -/ omega
  have : nearwall x0 z x t = nearwall 0 l (y + x) t := sum_congr rfl fun r _ => by
    --> r : ℕ;  x✝ : r ∈ range places
    --> ⊢ (if before r < x0 + x ∧ x + reach t + after r < z ∧ (r % 2 = 0 ∧ before r + 1 = x0 + x ∨ r % 2 = 1 ∧ x + reach t + after r + 1 = z) then amount (t * places + r) else 0) = if before r < 0 + (y + x) ∧ y + x + reach t + after r < l ∧ (r % 2 = 0 ∧ before r + 1 = 0 + (y + x) ∨ r % 2 = 1 ∧ y + x + reach t + after r + 1 = l) then amount (t * places + r) else 0
    have : before r < room := Nat.mod_lt _ (Nat.succ_pos _)
    have : after r < room := Nat.mod_lt _ (Nat.succ_pos _)
    exact if_congr (by omega) rfl rfl
  rw [this, add_assoc y]

noncomputable def col (x0 z : ℕ) (φ : ℕ → ℕ → ℝ) (x : ℕ) : ℝ :=
  ∑ m ∈ range 2, ∑ s ∈ range 3, ∑ b ∈ range B, ∑ t ∈ range 3,
    φ (x + offset m s) (b + (2 - s)) * coefficient x0 z x b m s t * φ (x + offset m t) (b + (2 - t))
  + ∑ k ∈ range 9, φ (x + left k) 1 * strength x0 z x k * φ (x + right k) (apart k)

lemma col_eq (l : ℕ) (ψ : ℕ → ℕ → ℝ) (x : ℕ) : col 0 l ψ x = ∑ b ∈ range B, site sh l ψ x b +
    (fl g1 l ψ (fun x => ψ x 1) B (test 0 0) (test 0 1) (test 1 0) (test 1 1) x - leap j2 l ψ x
      - C0 * ψ (x + 1) 1 ^ 2 - stiff * (ψ x 1 + ψ (x + 1) 1) ^ 2) := by
  unfold col
  --> ⊢ ∑ m ∈ range 2, ∑ s ∈ range 3, ∑ b ∈ range B, ∑ t ∈ range 3, ψ (x + offset m s) (b + (2 - s)) * coefficient 0 l x b m s t * ψ (x + offset m t) (b + (2 - t)) + ∑ k ∈ range 9, ψ (x + left k) 1 * strength 0 l x k * ψ (x + right k) (apart k) = …
  congr 1
  --> ⊢ … = ∑ b ∈ range B, site sh l ψ x b
  · simp only [sum_comm (s := range 3) (t := range B), sum_comm (s := range 2) (t := range B)]
    --> ⊢ ∑ y ∈ range B, ∑ x_1 ∈ range 2, ∑ x_2 ∈ range 3, ∑ t ∈ range 3, ψ (x + offset x_1 x_2) (y + (2 - x_2)) * coefficient 0 l x y x_1 x_2 t * ψ (x + offset x_1 t) (y + (2 - t)) = ∑ b ∈ range B, site sh l ψ x b
    refine sum_congr rfl fun b _ => ?_
    --> b : ℕ;  x✝ : b ∈ range B
    --> ⊢ ∑ x_1 ∈ range 2, ∑ x_2 ∈ range 3, ∑ t ∈ range 3, ψ (x + offset x_1 x_2) (b + (2 - x_2)) * coefficient 0 l x b x_1 x_2 t * ψ (x + offset x_1 t) (b + (2 - t)) = site sh l ψ x b
    by_cases h : x + b + 2 < l <;> simp [coefficient, site, h, sh, sum_range_succ, offset, pick]
  --> ⊢ … = … - stiff * (ψ x 1 + ψ (x + 1) 1) ^ 2
  · have a (b x) : active 0 l b x = 2 * g1 * PP l (fun _ => 1) b x := by simp [active, PP]
    --> a : ∀ (b x : ℕ), active 0 l b x = 2 * g1 * PP l (fun x => 1) b x
    have b (b x) : PP l (fun x => ψ x 1) b x = ψ x 1 * PP l (fun _ => 1) b x := by simp [PP]
    --> b : ∀ (b x : ℕ), PP l (fun x => ψ x 1) b x = ψ x 1 * PP l (fun x => 1) b x
    have c : leap j2 l ψ x = pairhop l x * (ψ (x + 1) 1 - ψ (x + 2) 1) ^ 2 := by simp [leap, pairhop]
    simp [sum_range_succ, left, right, apart, strength, a, b, c, fl]
    ring

lemma col_cap {x0 z y l x : ℕ} (ψ : ℕ → ℕ → ℝ) (h0 : x0 = y ∨ B + 4 ≤ x0 ∧ x0 ≤ y)
    (hz : z = l - y ∨ x + 2 * B + 7 ≤ z ∧ z ≤ l - y) : col x0 z (fun x => ψ (y + x)) x = col 0 l ψ (y + x) := by
  unfold col
  simp only [add_assoc y]
  congr 1
  --> ⊢ ∑ x_1 ∈ range 2, ∑ x_2 ∈ range 3, ∑ x_3 ∈ range B, ∑ x_4 ∈ range 3, ψ (y + (x + offset x_1 x_2)) (x_3 + (2 - x_2)) * coefficient x0 z x x_3 x_1 x_2 x_4 * ψ (y + (x + offset x_1 x_4)) (x_3 + (2 - x_4)) = ∑ x_1 ∈ range 2, ∑ x_2 ∈ range 3, ∑ x_3 ∈ range B, ∑ x_4 ∈ range 3, ψ (y + (x + offset x_1 x_2)) (x_3 + (2 - x_2)) * coefficient 0 l (y + x) x_3 x_1 x_2 x_4 * ψ (y + (x + offset x_1 x_4)) (x_3 + (2 - x_4))
  · refine sum_congr rfl fun m _ => sum_congr rfl fun s _ => sum_congr rfl fun b hb => sum_congr rfl fun t _ => ?_
    --> m : ℕ;  x✝² : m ∈ range 2;  s : ℕ;  x✝¹ : s ∈ range 3;  b : ℕ;  hb : b ∈ range B;  t : ℕ
    --> x✝ : t ∈ range 3
    --> ⊢ ψ (y + (x + offset m s)) (b + (2 - s)) * coefficient x0 z x b m s t * ψ (y + (x + offset m t)) (b + (2 - t)) = ψ (y + (x + offset m s)) (b + (2 - s)) * coefficient 0 l (y + x) b m s t * ψ (y + (x + offset m t)) (b + (2 - t))
    rw [mem_range] at hb
    --> hb : b < B
    congr 2
    --> ⊢ coefficient x0 z x b m s t = coefficient 0 l (y + x) b m s t
    refine if_congr (by omega) (congrFun₂ (share_cap hb ?_) s t) rfl
    --> ⊢ ((if m = 0 then x0 + x + 1 else z - (x + b + 2)) = if m = 0 then 0 + (y + x) + 1 else l - (y + x + b + 2)) ∨ (B < if m = 0 then x0 + x + 1 else z - (x + b + 2)) ∧ B < if m = 0 then 0 + (y + x) + 1 else l - (y + x + b + 2)
    split_ifs <;> omega
  --> ⊢ ∑ x_1 ∈ range 9, ψ (y + (x + left x_1)) 1 * strength x0 z x x_1 * ψ (y + (x + right x_1)) (apart x_1) = ∑ x_1 ∈ range 9, ψ (y + (x + left x_1)) 1 * strength 0 l (y + x) x_1 * ψ (y + (x + right x_1)) (apart x_1)
  · have a : active x0 z (B + 1) (x + 1) = active 0 l (B + 1) (y + x + 1) := if_congr (by omega) rfl rfl
    have b : active x0 z B (x + 1) = active 0 l B (y + x + 1) := if_congr (by omega) rfl rfl
    have c : active x0 z B (x + 2) = active 0 l B (y + x + 2) := if_congr (by omega) rfl rfl
    have d : pairhop z x = pairhop l (y + x) := if_congr (by omega) rfl rfl
    simp only [strength, a, b, c, d]

noncomputable def Q4 (k : ℕ) (φ : ℕ → ℕ → ℝ) (M : ℕ → ℕ → ℕ → ℕ → ℝ) : ℝ :=
  ∑ a ∈ range k, ∑ b ∈ range W, ∑ c ∈ range k, ∑ d ∈ range W, φ a b * M a b c d * φ c d

section Forms
variable {k : ℕ} {φ : ℕ → ℕ → ℝ}

lemma Q4_add (M N) : Q4 k φ (fun a b c d => M a b c d + N a b c d) = Q4 k φ M + Q4 k φ N := by
  simp only [Q4, mul_add, add_mul, sum_add_distrib]

lemma Q4_sub (M N) : Q4 k φ (fun a b c d => M a b c d - N a b c d) = Q4 k φ M - Q4 k φ N := by
  simp only [Q4, mul_sub, sub_mul, sum_sub_distrib]

lemma Q4_sum (n : ℕ) (M : ℕ → ℕ → ℕ → ℕ → ℕ → ℝ) :
    Q4 k φ (fun a b c d => ∑ x ∈ range n, M x a b c d) = ∑ x ∈ range n, Q4 k φ (M x) := by
  induction n with
  --> ⊢ (Q4 k φ fun a b c d => ∑ x ∈ range 0, M x a b c d) = ∑ x ∈ range 0, Q4 k φ (M x)
  | zero => simp [Q4]
  --> ih : (Q4 k φ fun a b c d => ∑ x ∈ range n, M x a b c d) = ∑ x ∈ range n, Q4 k φ (M x)
  --> ⊢ (Q4 k φ fun a b c d => ∑ x ∈ range (n + 1), M x a b c d) = ∑ x ∈ range (n + 1), Q4 k φ (M x)
  | succ n ih => simp only [sum_range_succ, Q4_add, ih]

lemma Q4_single {a' b' c' d' : ℕ} (t : ℝ) (h1 : a' < k) (h2 : b' < W) (h3 : c' < k) (h4 : d' < W) :
    Q4 k φ (fun a b c d => if a = a' then if b = b' then if c = c' ∧ d = d' then t else 0 else 0 else 0) =
      φ a' b' * t * φ c' d' := by
  simp [Q4, ite_and, h1, h2, h3, h4]

lemma Q4_block (F : Facts) (i z : ℕ) : Q4 (width + 2) φ (block i z) = ∑ x ∈ range width, col (width * i) z φ x
    + ∑ x ∈ range width, wallCol (width * i) z φ x
    + (if 0 < i then Q4 2 φ (flux i (min z Z)) else 0)
    - Q4 2 (fun x => φ (width + x)) (flux (min (i + 1) I) (z - width)) := by
  unfold block col
  rw [Q4_sub, Q4_add, Q4_add, Q4_add, sum_add_distrib]
  have hW : W = B + 2 := rfl
  have off (m s) (h : s ∈ range 3) : offset m s ≤ 2 := by rw [mem_range] at h; unfold offset; /-> h : s < 3  ⊢ (if m = 0 then s else 1) ≤ 2 -/ split_ifs <;> omega
  refine congrArg₂ _ (congrArg₂ _ (congrArg₂ _ (congrArg₂ _ ?_ ?_) ?_) ?_) ?_
  --> ⊢ (Q4 (width + 2) φ fun x1 b1 x2 b2 => if x1 ≤ x2 + 2 ∧ x2 ≤ x1 + 2 ∧ b1 ≤ b2 + 2 ∧ b2 ≤ b1 + 2 then moves (width * i) z x1 b1 x2 b2 else 0) = ∑ x ∈ range width, ∑ m ∈ range 2, ∑ s ∈ range 3, ∑ b ∈ range B, ∑ t ∈ range 3, φ (x + offset m s) (b + (2 - s)) * coefficient (width * i) z x b m s t * φ (x + offset m t) (b + (2 - t))
  · have (a b c d : ℕ) : (if a ≤ c + 2 ∧ c ≤ a + 2 ∧ b ≤ d + 2 ∧ d ≤ b + 2 then moves (width * i) z a b c d else 0) =
        moves (width * i) z a b c d := by
      refine ite_eq_left_iff.2 fun h => Eq.symm ?_
      --> h : ¬(a ≤ c + 2 ∧ c ≤ a + 2 ∧ b ≤ d + 2 ∧ d ≤ b + 2)  ⊢ moves (width * i) z a b c d = 0
      simp only [moves, ite_sum_zero, ← ite_and]
      --> ⊢ (∑ x ∈ range width, ∑ x_1 ∈ range 2, ∑ x_2 ∈ range 3, ∑ x_3 ∈ range B, ∑ x_4 ∈ range 3, if a = x + offset x_1 x_2 ∧ b = x_3 + (2 - x_2) ∧ c = x + offset x_1 x_4 ∧ d = x_3 + (2 - x_4) then coefficient (width * i) z x x_3 x_1 x_2 x_4 else 0) = 0
      refine sum_eq_zero fun x _ => sum_eq_zero fun m _ => sum_eq_zero fun s hs => sum_eq_zero fun b _ =>
        sum_eq_zero fun t ht => if_neg ?_
      --> h : ¬(a ≤ c + 2 ∧ c ≤ a + 2 ∧ b✝ ≤ d + 2 ∧ d ≤ b✝ + 2);  x : ℕ;  x✝² : x ∈ range width;  m : ℕ
      --> x✝¹ : m ∈ range 2;  s : ℕ;  hs : s ∈ range 3;  x✝ : b ∈ range B;  t : ℕ;  ht : t ∈ range 3
      --> ⊢ ¬(a = x + offset m s ∧ b✝ = b + (2 - s) ∧ c = x + offset m t ∧ d = b + (2 - t))
      have := off m s hs; have := off m t ht; /-> this✝ : offset m s ≤ 2;  this : offset m t ≤ 2 -/ omega
    simp only [this]
    --> ⊢ (Q4 (width + 2) φ fun x1 b1 x2 b2 => moves (width * i) z x1 b1 x2 b2) = …
    simp only [moves, ite_sum_zero, Q4_sum]
    --> ⊢ (∑ x ∈ range width, ∑ x_1 ∈ range 2, ∑ x_2 ∈ range 3, ∑ x_3 ∈ range B, ∑ x_4 ∈ range 3, Q4 (width + 2) φ fun a b c d => if a = x + offset x_1 x_2 then if b = x_3 + (2 - x_2) then if c = x + offset x_1 x_4 ∧ d = x_3 + (2 - x_4) then coefficient (width * i) z x x_3 x_1 x_2 x_4 else 0 else 0 else 0) = …
    refine sum_congr rfl fun x hx => sum_congr rfl fun m _ => sum_congr rfl fun s hs => sum_congr rfl fun b hb =>
      sum_congr rfl fun t ht => ?_
    --> x : ℕ;  hx : x ∈ range width;  m : ℕ;  x✝ : m ∈ range 2;  s : ℕ;  hs : s ∈ range 3;  b : ℕ
    --> hb : b ∈ range B;  t : ℕ;  ht : t ∈ range 3
    --> ⊢ (Q4 (width + 2) φ fun a b_1 c d => if a = x + offset m s then if b_1 = b + (2 - s) then if c = x + offset m t ∧ d = b + (2 - t) then coefficient (width * i) z x b m s t else 0 else 0 else 0) = …
    rw [mem_range] at hx hb
    --> hx : x < width;  hb : b < B
    have := off m s hs; have := off m t ht
    --> this✝ : offset m s ≤ 2;  this : offset m t ≤ 2
    apply Q4_single <;> omega
  --> ⊢ (Q4 (width + 2) φ fun x1 b1 x2 b2 => if b1 = 1 then others (width * i) z x1 x2 b2 else 0) = ∑ x ∈ range width, ∑ k ∈ range 9, φ (x + left k) 1 * strength (width * i) z x k * φ (x + right k) (apart k)
  · simp only [others, ite_sum_zero, Q4_sum]
    --> ⊢ (∑ x ∈ range width, ∑ x_1 ∈ range 9, Q4 (width + 2) φ fun a b c d => if b = 1 then if a = x + left x_1 ∧ c = x + right x_1 ∧ d = apart x_1 then strength (width * i) z x x_1 else 0 else 0) = …
    refine sum_congr rfl fun x hx => sum_congr rfl fun m _ => ?_
    --> x : ℕ;  hx : x ∈ range width;  m : ℕ;  x✝ : m ∈ range 9
    --> ⊢ (Q4 (width + 2) φ fun a b c d => if b = 1 then if a = x + left m ∧ c = x + right m ∧ d = apart m then strength (width * i) z x m else 0 else 0) = φ (x + left m) 1 * strength (width * i) z x m * φ (x + right m) (apart m)
    rw [mem_range] at hx
    --> hx : x < width
    rw [← Q4_single (k := width + 2)]
    --> ⊢ … = Q4 (width + 2) φ fun a b c d => if a = x + left m then if b = 1 then if c = x + right m ∧ d = apart m then strength (width * i) z x m else 0 else 0 else 0
    · congr 1; funext a b c d
      --> a b c d : ℕ  ⊢ (if b = 1 then … else 0) = …
      simp only [← ite_and]
      --> ⊢ (if b = 1 ∧ … then strength (width * i) z x m else 0) = if a = x + left m ∧ b = 1 ∧ c = x + right m ∧ d = apart m then strength (width * i) z x m else 0
      exact if_congr (by tauto) rfl rfl
    --> ⊢ x + left m < width + 2
    · unfold left; /-> ⊢ (x + if m < 2 then 0 else if m < 7 then 1 else 2) < width + 2 -/ split_ifs <;> omega
    --> ⊢ 1 < W
    · omega
    --> ⊢ x + right m < width + 2
    · unfold right; /-> ⊢ (x + if m = 0 then 0 else if m = 3 ∨ m = 4 ∨ m = 7 then 2 else 1) < width + 2 -/ split_ifs <;> omega
    --> ⊢ apart m < W
    · unfold apart; /-> ⊢ (if m = 4 ∨ m = 5 then B else if m = 6 ∨ m = 8 then B + 1 else 1) < W -/ split_ifs <;> omega
  --> ⊢ Q4 (width + 2) φ (walls (width * i) z) = ∑ x ∈ range width, wallCol (width * i) z φ x
  · unfold walls wallCol
    --> ⊢ (Q4 (width + 2) φ fun x1 b1 x2 b2 => ∑ t ∈ range hops, if b1 = shape t 0 + 1 ∧ b2 = shape t 2 + 1 then ∑ x ∈ range width, if x1 = x ∧ x2 = x + shape t 1 then nearwall (width * i) z x t else 0 else 0) = ∑ x ∈ range width, ∑ t ∈ range hops, φ x (shape t 0 + 1) * nearwall (width * i) z x t * φ (x + shape t 1) (shape t 2 + 1)
    simp only [ite_sum_zero, Q4_sum]
    --> ⊢ (∑ x ∈ range hops, ∑ x_1 ∈ range width, Q4 (width + 2) φ fun a b c d => if b = shape x 0 + 1 ∧ d = shape x 2 + 1 then if a = x_1 ∧ c = x_1 + shape x 1 then nearwall (width * i) z x_1 x else 0 else 0) = …
    rw [sum_comm]
    --> ⊢ (∑ y ∈ range width, ∑ x ∈ range hops, Q4 (width + 2) φ fun a b c d => if … then if a = y ∧ c = y + shape x 1 then nearwall (width * i) z y x else 0 else 0) = …
    refine sum_congr rfl fun x hx => sum_congr rfl fun t ht => ?_
    --> x : ℕ;  hx : x ∈ range width;  t : ℕ;  ht : t ∈ range hops
    --> ⊢ (Q4 (width + 2) φ fun a b c d => if b = shape t 0 + 1 ∧ d = shape t 2 + 1 then if a = x ∧ c = x + shape t 1 then nearwall (width * i) z x t else 0 else 0) = …
    rw [mem_range] at hx
    --> hx : x < width
    have := shapes F ht
    --> this : room ≤ B + 2 ∧ shape t 0 ≤ B ∧ shape t 1 ≤ 2 ∧ shape t 2 ≤ B
    rw [← Q4_single (k := width + 2) _ (by omega) (by omega) (by omega) (by omega)]
    --> ⊢ … = Q4 (width + 2) φ fun a b c d => if a = x then if b = shape t 0 + 1 then if c = x + shape t 1 ∧ d = shape t 2 + 1 then nearwall (width * i) z x t else 0 else 0 else 0
    congr 1; funext a b c d
    --> a b c d : ℕ  ⊢ (if … then … else 0) = …
    simp only [← ite_and]
    --> ⊢ (if (b = shape t 0 + 1 ∧ d = shape t 2 + 1) ∧ a = x ∧ c = x + shape t 1 then nearwall (width * i) z x t else 0) = if a = x ∧ b = shape t 0 + 1 ∧ … then nearwall (width * i) z x t else 0
    exact if_congr (by omega) rfl rfl
  --> ⊢ (Q4 (width + 2) φ fun x1 b1 x2 b2 => if x1 < 2 ∧ x2 < 2 ∧ 0 < i then flux i (min z Z) x1 b1 x2 b2 else 0) = …
  · by_cases h : 0 < i
    --> h : 0 < i
    · rw [add_comm width]
      --> ⊢ (Q4 (2 + width) φ …) = …
      simp only [Q4, sum_range_add _ 2 width]
      simp [h, sum_range_succ, show ∀ x : ℕ, ¬2 + x ≤ 1 by omega]
    --> h : ¬0 < i
    · simp [Q4, h]
  --> ⊢ (Q4 (width + 2) φ fun x1 b1 x2 b2 => if width ≤ x1 ∧ width ≤ x2 then flux (min (i + 1) I) (z - width) (x1 - width) b1 (x2 - width) b2 else 0) = …
  · simp only [Q4, sum_range_add _ width 2]
    have e (f : ℕ → ℝ) : (∑ x ∈ range width, if width ≤ x then f x else 0) = 0 :=
      sum_eq_zero fun x hx => if_neg (mem_range.1 hx).not_ge
    simp [ite_and, e]

end Forms

lemma sum_div_mod (n w : ℕ) (f : ℕ → ℕ → ℝ) :
    ∑ p ∈ range (n * w), f (p / w) (p % w) = ∑ a ∈ range n, ∑ b ∈ range w, f a b := by
  induction n with
  | zero => simp
  | succ n ih =>
    rw [Nat.succ_mul, sum_range_add, ih, sum_range_succ]
    congr 1
    refine sum_congr rfl fun b hb => ?_
    rw [mem_range] at hb
    rw [add_comm, Nat.add_mul_div_right _ _ (by omega), Nat.add_mul_mod_self_right, Nat.div_eq_of_lt hb,
      Nat.mod_eq_of_lt hb, zero_add]

lemma unpin {n : ℕ} {M : ℕ → ℕ → ℝ} {u : ℕ → ℝ} {c : ℝ} (h1 : u 1 ≠ 0)
    (h : ∀ p < n, c * ∑ q ∈ range n, (M p q + M q p) * u q = 0)
    (H : psd n fun p q => M p q + if p = 1 ∧ q = 1 then c else 0) : psd n M := by
  by_cases hc : c = 0
  --> hc : c = 0
  · simpa [hc] using H
  --> hc : ¬c = 0
  intro v
  have k (v : ℕ → ℝ) : ∑ p ∈ range n, ∑ q ∈ range n, (v p * M p q * u q + u p * M p q * v q) = 0 := by
    simp only [sum_add_distrib]
    --> ⊢ ∑ x ∈ range n, ∑ x_1 ∈ range n, v x * M x x_1 * u x_1 + ∑ x ∈ range n, ∑ x_1 ∈ range n, u x * M x x_1 * v x_1 = 0
    rw [sum_comm (f := fun p q => u p * M p q * v q), ← sum_add_distrib]
    --> ⊢ ∑ x ∈ range n, (∑ x_1 ∈ range n, v x * M x x_1 * u x_1 + ∑ x_1 ∈ range n, u x_1 * M x_1 x * v x) = 0
    refine sum_eq_zero fun p hp => ?_
    --> p : ℕ;  hp : p ∈ range n  ⊢ ∑ x ∈ range n, v p * M p x * u x + ∑ x ∈ range n, u x * M x p * v p = 0
    rw [← mul_zero (v p), ← (mul_eq_zero.1 (h p (mem_range.1 hp))).resolve_left hc, mul_sum, ← sum_add_distrib]
    --> ⊢ ∑ x ∈ range n, (v p * M p x * u x + u x * M x p * v p) = ∑ i ∈ range n, v p * ((M p i + M i p) * u i)
    exact sum_congr rfl fun _ _ => by ring
  obtain ⟨t, ht⟩ : ∃ t, v 1 = t * u 1 := ⟨v 1 / u 1, by field_simp⟩
  refine (add_nonneg (H fun p => v p - t * u p) (k fun p => t * v p - t ^ 2 / 2 * u p).ge).trans (le_of_eq ?_)
  --> ⊢ ∑ i ∈ range n, ∑ j ∈ range n, (v i - t * u i) * (fun p q => M p q + if p = 1 ∧ q = 1 then c else 0) i j * (v j - t * u j) + ∑ p ∈ range n, ∑ q ∈ range n, ((t * v p - t ^ 2 / 2 * u p) * M p q * u q + u p * M p q * (t * v q - t ^ 2 / 2 * u q)) = …
  simp only [← sum_add_distrib]
  --> ⊢ ∑ x ∈ range n, ∑ x_1 ∈ range n, ((v x - t * u x) * (M x x_1 + if x = 1 ∧ x_1 = 1 then c else 0) * (v x_1 - t * u x_1) + ((t * v x - t ^ 2 / 2 * u x) * M x x_1 * u x_1 + u x * M x x_1 * (t * v x_1 - t ^ 2 / 2 * u x_1))) = …
  refine sum_congr rfl fun p _ => sum_congr rfl fun q _ => ?_
  --> p : ℕ;  x✝¹ : p ∈ range n;  q : ℕ;  x✝ : q ∈ range n
  --> ⊢ (v p - t * u p) * (M p q + if p = 1 ∧ q = 1 then c else 0) * (v q - t * u q) + ((t * v p - t ^ 2 / 2 * u p) * M p q * u q + u p * M p q * (t * v q - t ^ 2 / 2 * u q)) = v p * M p q * v q
  split_ifs with e
  --> e : p = 1 ∧ q = 1  ⊢ (v p - t * u p) * (M p q + c) * (v q - t * u q) + … = v p * M p q * v q
  · rw [e.1, e.2, ht]; /-> ⊢ (t * u 1 - t * u 1) * (M 1 1 + c) * (t * u 1 - t * u 1) + ((t * (t * u 1) - t ^ 2 / 2 * u 1) * M 1 1 * u 1 + u 1 * M 1 1 * (t * (t * u 1) - t ^ 2 / 2 * u 1)) = t * u 1 * M 1 1 * (t * u 1) -/ ring
  --> e : ¬(p = 1 ∧ q = 1)  ⊢ (v p - t * u p) * (M p q + 0) * (v q - t * u q) + … = v p * M p q * v q
  · ring

lemma block_nonneg (F : Facts) {i z : ℕ} (hi : i ≤ I) (hz : z ≤ Z + width) {φ : ℕ → ℕ → ℝ}
    (hφ : ∀ x < width + 2, ∀ b < B + 2, ¬(0 < i + x ∧ 0 < b ∧ x + b < z) → φ x b = 0) : 0 ≤ Q4 (width + 2) φ (block i z) := by
  obtain ⟨-, -, -, -, -, -, -, h1, h2, h3, -⟩ := F
  --> h1 : 0 < null 1
  --> h2 : ∀ p < dim, pin * ∑ q ∈ range dim, (entry I (Z + width) p q + entry I (Z + width) q p) * null q = 0
  --> h3 : ∀ z < Z + width + 1, ∀ i < I + 1, psd dim fun p q => entry i z p q + if p = 1 ∧ q = 1 ∧ i = I ∧ z = Z + width then pin else 0
  have k := h3 z (by omega) i (by omega)
  --> k : psd dim fun p q => entry i z p q + if p = 1 ∧ q = 1 ∧ i = I ∧ z = Z + width then pin else 0
  have : psd dim (entry i z) := by
    by_cases e : i = I ∧ z = Z + width
    --> e : i = I ∧ z = Z + width
    · obtain ⟨rfl, rfl⟩ := e
      --> hi : I ≤ I;  hz : Z + width ≤ Z + width
      --> hφ : ∀ x < width + 2, ∀ b < B + 2, ¬(0 < I + x ∧ 0 < b ∧ x + b < Z + width) → φ x b = 0
      --> k : psd dim fun p q => entry I (Z + width) p q + if p = 1 ∧ q = 1 ∧ I = I ∧ Z + width = Z + width then pin else 0
      --> ⊢ psd dim (entry I (Z + width))
      exact unpin h1.ne' h2 (by simpa using k)
    --> e : ¬(i = I ∧ z = Z + width)
    · simpa [e] using k
  refine (this fun p => φ (p / W) (p % W)).trans (le_of_eq ?_)
  --> ⊢ ∑ i_1 ∈ range dim, ∑ j ∈ range dim, φ (i_1 / W) (i_1 % W) * entry i z i_1 j * φ (j / W) (j % W) = Q4 (width + 2) φ (block i z)
  rw [Q4, ← sum_div_mod (width + 2)]
  --> ⊢ … = ∑ p ∈ range ((width + 2) * W), ∑ c ∈ range (width + 2), ∑ d ∈ range W, φ (p / W) (p % W) * block i z (p / W) (p % W) c d * φ c d
  refine sum_congr rfl fun p hp => ?_
  --> p : ℕ;  hp : p ∈ range ((width + 2) * W)
  --> ⊢ ∑ j ∈ range dim, φ (p / W) (p % W) * entry i z p j * φ (j / W) (j % W) = …
  rw [← sum_div_mod]
  --> ⊢ … = ∑ p_1 ∈ range ((width + 2) * W), φ (p / W) (p % W) * block i z (p / W) (p % W) (p_1 / W) (p_1 % W) * φ (p_1 / W) (p_1 % W)
  refine sum_congr rfl fun q hq => ?_
  --> q : ℕ;  hq : q ∈ range ((width + 2) * W)
  --> ⊢ φ (p / W) (p % W) * entry i z p q * φ (q / W) (q % W) = φ (p / W) (p % W) * block i z (p / W) (p % W) (q / W) (q % W) * φ (q / W) (q % W)
  have m (p) (hp : p ∈ range dim) := not_imp_comm.1
    (hφ (p / W) (Nat.div_lt_of_lt_mul (by rw [mul_comm]; exact mem_range.1 hp)) (p % W) (Nat.mod_lt _ (Nat.succ_pos _)))
  --> m : ∀ p ∈ range dim, ¬φ (p / W) (p % W) = 0 → 0 < i + p / W ∧ 0 < p % W ∧ p / W + p % W < z
  by_cases a : φ (p / W) (p % W) = 0
  --> a : φ (p / W) (p % W) = 0
  · simp [a]
  --> a : ¬φ (p / W) (p % W) = 0
  by_cases b : φ (q / W) (q % W) = 0
  --> b : φ (q / W) (q % W) = 0
  · simp [b]
  --> b : ¬φ (q / W) (q % W) = 0
  rw [entry, if_pos ⟨m p hp a, m q hq b⟩]

lemma twoBody (F : Facts) : TwoBody sh j2 extra := by
  intro l ψ hψ
  --> l : ℕ;  ψ : ℕ → ℕ → ℝ;  hψ : Inside l ψ
  --> ⊢ ∃ N M, l ≤ N ∧ l ≤ M ∧ ∑ x ∈ range N, leap j2 l ψ x ≤ ∑ b ∈ range M, ∑ x ∈ range N, site sh l ψ x b + extra l ψ
  obtain ⟨hB, hw, hI, hX, hZ⟩ := F.1
  --> hB : 2 ≤ B;  hw : 1 ≤ width;  hI : 1 ≤ I;  hX : B + 4 ≤ width * I;  hZ : 2 * B + 7 ≤ Z
  have step (i : ℕ) : (if 0 < i then Q4 2 (fun x => ψ (width * i + x)) (flux (min i I) (min (l - width * i) Z)) else 0) ≤
      ∑ x ∈ range (width * i), col 0 l ψ x + ∑ x ∈ range (width * i), wallCol 0 l ψ x := by
    induction i with
    --> ⊢ (if 0 < 0 then Q4 2 (fun x => ψ (width * 0 + x)) (flux (min 0 I) (min (l - width * 0) Z)) else 0) ≤ ∑ x ∈ range (width * 0), col 0 l ψ x + ∑ x ∈ range (width * 0), wallCol 0 l ψ x
    | zero => simp
    | succ i ih =>
      --> ih : (if 0 < i then Q4 2 (fun x => ψ (width * i + x)) (flux (min i I) (min (l - width * i) Z)) else 0) ≤ ∑ x ∈ range (width * i), col 0 l ψ x + ∑ x ∈ range (width * i), wallCol 0 l ψ x
      --> ⊢ (if 0 < i + 1 then Q4 2 (fun x => ψ (width * (i + 1) + x)) (flux (min (i + 1) I) (min (l - width * (i + 1)) Z)) else 0) ≤ ∑ x ∈ range (width * (i + 1)), col 0 l ψ x + ∑ x ∈ range (width * (i + 1)), wallCol 0 l ψ x
      have k := block_nonneg F (min_le_right i I) (min_le_right (l - width * i) _) (φ := fun x => ψ (width * i + x))
        fun x _ b _ h => hψ _ _ (by
          --> x : ℕ;  x✝¹ : x < width + 2;  b : ℕ;  x✝ : b < B + 2
          --> h : ¬(0 < min i I + x ∧ 0 < b ∧ x + b < min (l - width * i) (Z + width))
          --> ⊢ width * i + x = 0 ∨ b = 0 ∨ l ≤ width * i + x + b
          rcases Nat.eq_zero_or_pos i with rfl | _ <;> omega)
      --> k : 0 ≤ Q4 (width + 2) (fun x => ψ (width * i + x)) (block (min i I) (min (l - width * i) (Z + width)))
      have c : width * min i I = width * i ∨ B + 4 ≤ width * min i I ∧ width * min i I ≤ width * i := by
        rw [← Nat.mul_min_mul_left]; /-> ⊢ min (width * i) (width * I) = width * i ∨ B + 4 ≤ min (width * i) (width * I) ∧ min (width * i) (width * I) ≤ width * i -/ omega
      rw [Q4_block F, sum_congr rfl fun x hx => col_cap (l := l) ψ c (by rw [mem_range] at hx; /-> x : ℕ;  hx : x < width  ⊢ min (l - width * i) (Z + width) = l - width * i ∨ x + 2 * B + 7 ≤ min (l - width * i) (Z + width) ∧ min (l - width * i) (Z + width) ≤ l - width * i -/ omega),
        sum_congr rfl fun x hx => wallCol_cap F (l := l) ψ c (by rw [mem_range] at hx; omega),
        show min (min i I + 1) I = min (i + 1) I by omega,
        show min (min (l - width * i) (Z + width)) Z = min (l - width * i) Z by omega,
        show min (l - width * i) (Z + width) - width = min (l - (width * i + width)) Z by omega] at k
      --> k : 0 ≤ (∑ x ∈ range width, col 0 l ψ (width * i + x) + ∑ x ∈ range width, wallCol 0 l ψ (width * i + x) + if 0 < min i I then Q4 2 (fun x => ψ (width * i + x)) (flux (min i I) (min (l - width * i) Z)) else 0) - Q4 2 (fun x => ψ (width * i + (width + x))) (flux (min (i + 1) I) (min (l - (width * i + width)) Z))
      rw [if_pos i.succ_pos, Nat.mul_succ, sum_range_add, sum_range_add]
      --> ⊢ Q4 2 (fun x => ψ (width * i + width + x)) (flux (min (i + 1) I) (min (l - (width * i + width)) Z)) ≤ ∑ x ∈ range (width * i), col 0 l ψ x + ∑ x ∈ range width, col 0 l ψ (width * i + x) + (∑ x ∈ range (width * i), wallCol 0 l ψ x + ∑ x ∈ range width, wallCol 0 l ψ (width * i + x))
      simp only [show 0 < min i I ↔ 0 < i by omega, ← add_assoc] at k
      --> k : 0 ≤ (… + if 0 < i then … else 0) - Q4 2 (fun x => ψ (width * i + width + x)) …
      linarith
  have hN : l ≤ width * l := Nat.le_mul_of_pos_left _ hw
  have k := step l
  --> k : (if 0 < l then Q4 2 (fun x => ψ (width * l + x)) (flux (min l I) (min (l - width * l) Z)) else 0) ≤ ∑ x ∈ range (width * l), col 0 l ψ x + ∑ x ∈ range (width * l), wallCol 0 l ψ x
  have z (x b) : ψ (width * l + x) b = 0 := hψ _ _ (by omega)
  simp only [Q4, z, mul_zero, sum_const_zero, ite_self, col_eq, sum_add_distrib, sum_sub_distrib, ← mul_sum] at k
  --> k : 0 ≤ ∑ x ∈ range (width * l), ∑ b ∈ range B, site sh l ψ x b + (∑ x ∈ range (width * l), fl g1 l ψ (fun x => ψ x 1) B (test 0 0) (test 0 1) (test 1 0) (test 1 1) x - ∑ x ∈ range (width * l), leap j2 l ψ x - C0 * ∑ i ∈ range (width * l), ψ (i + 1) 1 ^ 2 - stiff * ∑ i ∈ range (width * l), (ψ i 1 + ψ (i + 1) 1) ^ 2) + …
  have t := tail F hψ hN l B (fun x => ψ x 1) (fun x h => hψ _ _ (by omega)) le_rfl (by omega)
  --> t : ∑ x ∈ range (width * l), fl g1 l ψ (fun x => ψ x 1) B (test 0 0) (test 0 1) (test 1 0) (test 1 1) x ≤ (∑ c ∈ Ico B (B + 2 * l), ∑ x ∈ range (width * l), site sh l ψ x c + C0 * Nn (width * l) fun x => ψ x 1) + (K0 + K1 * ↑B) * Dn (width * l) fun x => ψ x 1
  refine ⟨width * l, B + 2 * l, hN, by omega, ?_⟩
  --> ⊢ ∑ x ∈ range (width * l), leap j2 l ψ x ≤ ∑ b ∈ range (B + 2 * l), ∑ x ∈ range (width * l), site sh l ψ x b + extra l ψ
  rw [← sum_range_add_sum_Ico _ (Nat.le_add_right B (2 * l))]
  --> ⊢ … ≤ ∑ k ∈ range B, ∑ x ∈ range (width * l), site sh l ψ x k + ∑ k ∈ Ico B (B + 2 * l), ∑ x ∈ range (width * l), site sh l ψ x k + extra l ψ
  rw [sum_wallCol hN, sum_comm, stiff] at k
  --> k : 0 ≤ ∑ y ∈ range B, ∑ x ∈ range (width * l), site sh l ψ x y + (… - (K0 + K1 * ↑B) * …) + extra l ψ
  simp only [Nn, Dn] at t
  --> t : … ≤ … + C0 * ∑ x ∈ range (width * l), ψ (x + 1) 1 ^ 2 + (K0 + K1 * ↑B) * ∑ x ∈ range (width * l), (ψ x 1 + ψ (x + 1) 1) ^ 2
  linarith

/-- Every field above `field / j1` saturates all large rings. -/
theorem claim_of_facts (F : Facts) (hX : Small (allBoxes extra)) {h b : ℝ}
    (hJ : j2 = j1 * secondNeighbour) (hh : field = j1 * h)
    (J0 : 0 ≤ secondNeighbour) (h0 : 0 ≤ h) (hb : b < -h) : Claim b := by
  obtain ⟨C, H⟩ := splits F
  --> C : ℝ;  H : Splits sh j1 j2 field C B
  rw [hJ, hh] at H
  --> H : Splits sh j1 (j1 * secondNeighbour) (j1 * h) C B
  exact claim_of_twoBody H hX (hJ ▸ twoBody F) F.2.1.2.2 J0 h0 (by have := F.1.1; omega) hb

end Sat

/-- This certificate needs no terms near walls. -/
lemma Sat.small_extra (F : Facts) : Sat.Small (Sat.allBoxes Sat.extra) := by
  obtain ⟨-, -, -, -, -, -, -, -, -, -, -, h, -⟩ := F
  --> h : Numerics.hops = 0
  exact ⟨0, fun L _ ψ => by simp [Sat.allBoxes, Sat.inBox, Sat.extra, Sat.BS, h]⟩

/-! ## The upper bound: a bound pair of magnons with momentum π, on rings of 4k sites -/
namespace Sat
open Finset
section Upper
variable {L : ℕ} [NeZero L]

def two (a b : ZMod L) : ZMod L → Fin 2 := fun z => if z = a ∨ z = b then 1 else 0

omit [NeZero L] in
lemma two_swap (a b x y : ZMod L) : two a b ∘ Equiv.swap x y = two (Equiv.swap x y a) (Equiv.swap x y b) := by
  funext z
  --> z : ZMod L  ⊢ (two a b ∘ ⇑(Equiv.swap x y)) z = two ((Equiv.swap x y) a) ((Equiv.swap x y) b) z
  simp only [two, Function.comp, Equiv.swap_apply_eq_iff]

omit [NeZero L] in
lemma exists_lift (F : ZMod L → ZMod L → ℝ) (hs : ∀ a b, F a b = F b a) :
    ∃ ψ : (ZMod L → Fin 2) → ℝ, (∀ a b, ψ (two a b) = F a b) ∧ ∀ s, ψ s ≠ 0 → ∃ a b, s = two a b := by
  classical
  refine ⟨fun s => if h : ∃ p : ZMod L × ZMod L, s = two p.1 p.2 then F h.choose.1 h.choose.2 else 0, ?_, ?_⟩
  --> ⊢ ∀ (a b : ZMod L), (fun s => if h : ∃ p, s = two p.1 p.2 then F h.choose.1 h.choose.2 else 0) (two a b) = F a b
  · intro a b
    --> a b : ZMod L
    have h : ∃ p : ZMod L × ZMod L, two a b = two p.1 p.2 := ⟨(a, b), rfl⟩
    simp only [dif_pos h]
    --> ⊢ F h.choose.1 h.choose.2 = F a b
    have e := h.choose_spec
    --> e : two a b = two h.choose.1 h.choose.2
    generalize h.choose.1 = c at e ⊢
    --> c : ZMod L;  e : two a b = two c h.choose.2  ⊢ F c h.choose.2 = F a b
    generalize h.choose.2 = d at e ⊢
    --> d : ZMod L;  e : two a b = two c d  ⊢ F c d = F a b
    have k (z) : (z = a ∨ z = b) ↔ (z = c ∨ z = d) := by
      have := congrFun e z
      --> this : two a b z = two c d z
      simp only [two] at this
      --> this : (if z = a ∨ z = b then 1 else 0) = if z = c ∨ z = d then 1 else 0
      split_ifs at this <;> tauto
    have := k a; have := k b; have := k c; have := k d; have := hs a b
    --> this✝³ : a = a ∨ a = b ↔ a = c ∨ a = d;  this✝² : b = a ∨ b = b ↔ b = c ∨ b = d
    --> this✝¹ : c = a ∨ c = b ↔ c = c ∨ c = d;  this✝ : d = a ∨ d = b ↔ d = c ∨ d = d;  this : F a b = F b a
    grind
  --> ⊢ ∀ (s : ZMod L → Fin 2), (fun s => if h : ∃ p, s = two p.1 p.2 then F h.choose.1 h.choose.2 else 0) s ≠ 0 → ∃ a b, s = two a b
  · intro s h
    --> s : ZMod L → Fin 2
    --> h : (fun s => if h : ∃ p, s = two p.1 p.2 then F h.choose.1 h.choose.2 else 0) s ≠ 0
    by_contra k
    --> k : ¬∃ a b, s = two a b  ⊢ False
    exact h (dif_neg fun ⟨p, hp⟩ => k ⟨_, _, hp⟩)

lemma sum_moves (F : ZMod L → ZMod L → ℝ) (hs : ∀ a b, F a b = F b a) (h0 : ∀ a, F a a = 0) {a b d : ZMod L}
    (hab : a ≠ b) (hd : d ≠ 0) :
    ∑ x, (F a b - F (Equiv.swap x (x + d) a) (Equiv.swap x (x + d) b)) =
      4 * F a b - F (a + d) b - F (a - d) b - F a (b + d) - F a (b - d)
        - (if b = a + d then 2 * F a b else 0) - (if a = b + d then 2 * F a b else 0) := by
  have k (x y : ZMod L) (h : x ≠ y) : F a b - F (Equiv.swap x y a) (Equiv.swap x y b) =
      (if a = x then F a b - F y b - (if b = y then 2 * F a b else 0) else 0) + (if a = y then F a b - F x b else 0)
      + (if b = x then F a b - F a y - (if a = y then 2 * F a b else 0) else 0)
      + (if b = y then F a b - F a x else 0) := by
    simp only [Equiv.swap_apply_def]
    --> ⊢ F a b - F (if a = x then y else if a = y then x else a) (if b = x then y else if b = y then x else b) = …
    have := hs a b; have := h0 a; have := h0 b
    --> this✝¹ : F a b = F b a;  this✝ : F a a = 0;  this : F b b = 0
    split_ifs <;> subst_vars <;> first | contradiction | linarith
  rw [sum_congr rfl fun x _ => k x (x + d) (by simpa using hd)]
  --> ⊢ ∑ x, ((((if a = x then F a b - F (x + d) b - if b = x + d then 2 * F a b else 0 else 0) + if a = x + d then F a b - F x b else 0) + if b = x then F a b - F a (x + d) - if a = x + d then 2 * F a b else 0 else 0) + if b = x + d then F a b - F a x else 0) = …
  simp only [sum_add_distrib, sum_ite_eq, mem_univ, if_true]
  --> ⊢ (((F a b - F (a + d) b - if b = a + d then 2 * F a b else 0) + ∑ x, …) + (F a b - F a (b + d) - if a = b + d then 2 * F a b else 0) + ∑ x, …) = …
  simp only [← sub_eq_iff_eq_add (b := d), sum_ite_eq, mem_univ, if_true]
  --> ⊢ (F a b - F (a + d) b - if b - d = a then 2 * F a b else 0) + (F a b - F (a - d) b) + (F a b - F a (b + d) - if a - d = b then 2 * F a b else 0) + (F a b - F a (b - d)) = (… - if b - d = a then 2 * F a b else 0) - if a - d = b then 2 * F a b else 0
  ring

/-- The relative wave function on a ring of `2 * n + 2` sites. -/
noncomputable def rel (t : ℝ) (n r : ℕ) : ℝ := if r % 2 = 1 then t ^ (r / 2) - t ^ (n - r / 2) else 0

lemma exists_pair {J : ℝ} (hJ : 0 < J) (k : ℕ) (hk : 1 ≤ k) (hL : L = 4 * k + 4) :
    ∃ (σ f : ZMod L → ℝ), (∀ a, σ (a + 1) = -σ a) ∧ σ 0 = 1 ∧ f 0 = 0 ∧ f 2 = 0 ∧ f 1 ≠ 0 ∧
      (∀ a r, σ (a + r) * f (-r) = σ a * f r) ∧
      ∀ r, f r * ((2 * J + 1 / (J + 1)) * f r + J * (f (r + 2) + f (r - 2))
        - (if r = 1 then f r else 0) - (if r = -1 then f r else 0)) ≤ 0 := by
  obtain ⟨t, ht⟩ : ∃ t, t = -(J / (J + 1)) := ⟨_, rfl⟩
  have t0 : t < 0 := by rw [ht, neg_lt_zero]; /-> ⊢ 0 < J / (J + 1) -/ positivity
  have t1 : (J + 1) * t = -J := by rw [ht]; /-> ⊢ (J + 1) * -(J / (J + 1)) = -J -/ field_simp
  have t2 : J * t ^ 2 + (2 * J + 1 / (J + 1)) * t + J = 0 := by rw [ht]; field_simp; /-> ⊢ J * (J ^ 2 + -(J * (J + 1) * 2 + 1) + (J + 1) ^ 2) = (J + 1) ^ 2 * 0 -/ ring
  have t3 : 2 * J + 1 / (J + 1) = J + 1 - J * t := by rw [ht]; field_simp; /-> ⊢ 2 * J * (J + 1) + 1 = (J + 1) ^ 2 - -J ^ 2 -/ ring
  have t4 : -1 < t := by nlinarith
  have tk : 0 ≤ t ^ (2 * k) := by rw [pow_mul]; /-> ⊢ 0 ≤ (t ^ 2) ^ k -/ positivity
  obtain ⟨σ, hσ⟩ : ∃ σ : ZMod L → ℝ, ∀ a : ℕ, σ a = (-1) ^ a := ⟨fun a => (-1) ^ a.val, fun a => by
    --> a : ℕ  ⊢ (fun a => (-1) ^ a.val) ↑a = (-1) ^ a
    simp only [ZMod.val_natCast]
    --> ⊢ (-1) ^ (a % L) = (-1) ^ a
    rw [neg_one_pow_eq_pow_mod_two, Nat.mod_mod_of_dvd _ (by omega), ← neg_one_pow_eq_pow_mod_two]⟩
  obtain ⟨f, hf⟩ : ∃ f : ZMod L → ℝ, ∀ r ≤ L, f r = rel t (2 * k + 1) r :=
    ⟨fun r => rel t (2 * k + 1) r.val, fun r hr => by
      --> r : ℕ;  hr : r ≤ L  ⊢ (fun r => rel t (2 * k + 1) r.val) ↑r = rel t (2 * k + 1) r
      rcases hr.lt_or_eq with hr | hr
      --> hr : r < L
      · simp only [ZMod.val_natCast, Nat.mod_eq_of_lt hr]
      --> hr : r = L
      · have : L % 2 = 0 := by omega
        simp [hr, rel, this]⟩
  have sur (a : ZMod L) : ∃ n < L, (n : ZMod L) = a := ⟨a.val, a.val_lt, by simp⟩
  have odd (r : ZMod L) : f (-r) = -f r := by
    obtain ⟨r, hr, rfl⟩ := sur r
    --> r : ℕ;  hr : r < L  ⊢ f (-↑r) = -f ↑r
    have : -(r : ZMod L) = (L - r : ℕ) := by simp [Nat.cast_sub hr.le]
    rw [this, hf _ (by omega), hf _ hr.le, rel, rel]
    --> ⊢ (if (L - r) % 2 = 1 then t ^ ((L - r) / 2) - t ^ (2 * k + 1 - (L - r) / 2) else 0) = -if r % 2 = 1 then t ^ (r / 2) - t ^ (2 * k + 1 - r / 2) else 0
    split_ifs <;> try omega
    --> h✝¹ : (L - r) % 2 = 1;  h✝ : r % 2 = 1
    --> ⊢ t ^ ((L - r) / 2) - t ^ (2 * k + 1 - (L - r) / 2) = -(t ^ (r / 2) - t ^ (2 * k + 1 - r / 2))
    · rw [show 2 * k + 1 - (L - r) / 2 = r / 2 by omega, show (L - r) / 2 = 2 * k + 1 - r / 2 by omega]; /-> ⊢ t ^ (2 * k + 1 - r / 2) - t ^ (r / 2) = -(t ^ (r / 2) - t ^ (2 * k + 1 - r / 2)) -/ ring
    --> h✝¹ : ¬(L - r) % 2 = 1;  h✝ : ¬r % 2 = 1  ⊢ 0 = -0
    · simp
  have f1 : f 1 = 1 - t ^ (2 * k) * t := by simpa [rel, pow_succ] using hf 1 (by omega)
  have f3 : f 3 = t - t ^ (2 * k) := by simpa [rel] using hf 3 (by omega)
  have pos : 0 < f 1 := by nlinarith
  have one : f 1 * ((2 * J + 1 / (J + 1)) * f 1 + J * (f 3 - f 1) - f 1) ≤ 0 := by
    refine mul_nonpos_of_nonneg_of_nonpos pos.le ?_
    --> ⊢ (2 * J + 1 / (J + 1)) * f 1 + J * (f 3 - f 1) - f 1 ≤ 0
    rw [t3, f1, f3]
    --> ⊢ (J + 1 - J * t) * (1 - t ^ (2 * k) * t) + J * (t - t ^ (2 * k) - (1 - t ^ (2 * k) * t)) - (1 - t ^ (2 * k) * t) ≤ 0
    have : 0 ≤ J * t ^ (2 * k) * (1 - t ^ 2) := mul_nonneg (by positivity) (by nlinarith)
    linarith
  have m1 : (-1 : ZMod L) = (L - 1 : ℕ) := by simp [Nat.cast_sub (show 1 ≤ L by omega)]
  have ne : (1 : ZMod L) ≠ -1 := by
    rw [m1, ← Nat.cast_one (R := ZMod L), Ne, cast_inj] <;> omega
  refine ⟨σ, f, ?_, by simpa using hσ 0, by simpa [rel] using hf 0, by simpa [rel] using hf 2 (by omega),
    pos.ne', ?_, ?_⟩
  --> ⊢ ∀ (a : ZMod L), σ (a + 1) = -σ a
  · intro a
    --> a : ZMod L
    obtain ⟨a, -, rfl⟩ := sur a
    --> a : ℕ  ⊢ σ (↑a + 1) = -σ ↑a
    rw [← Nat.cast_succ, hσ, hσ, pow_succ]; /-> ⊢ (-1) ^ a * -1 = -(-1) ^ a -/ ring
  --> ⊢ ∀ (a r : ZMod L), σ (a + r) * f (-r) = σ a * f r
  · intro a r
    --> a r : ZMod L
    obtain ⟨a, -, rfl⟩ := sur a
    --> a : ℕ  ⊢ σ (↑a + r) * f (-r) = σ ↑a * f r
    obtain ⟨r, hr, rfl⟩ := sur r
    --> r : ℕ;  hr : r < L  ⊢ σ (↑a + ↑r) * f (-↑r) = σ ↑a * f ↑r
    rw [odd, ← Nat.cast_add, hσ, hσ, hf _ hr.le, rel, pow_add]
    --> ⊢ ((-1) ^ a * (-1) ^ r * -if r % 2 = 1 then t ^ (r / 2) - t ^ (2 * k + 1 - r / 2) else 0) = (-1) ^ a * if r % 2 = 1 then t ^ (r / 2) - t ^ (2 * k + 1 - r / 2) else 0
    split_ifs with h
    --> h : r % 2 = 1
    --> ⊢ (-1) ^ a * (-1) ^ r * -(t ^ (r / 2) - t ^ (2 * k + 1 - r / 2)) = (-1) ^ a * (t ^ (r / 2) - t ^ (2 * k + 1 - r / 2))
    · rw [(Nat.odd_iff.2 h).neg_one_pow]; /-> ⊢ (-1) ^ a * -1 * -(t ^ (r / 2) - t ^ (2 * k + 1 - r / 2)) = (-1) ^ a * (t ^ (r / 2) - t ^ (2 * k + 1 - r / 2)) -/ ring
    --> h : ¬r % 2 = 1  ⊢ (-1) ^ a * (-1) ^ r * -0 = (-1) ^ a * 0
    · simp
  --> ⊢ ∀ (r : ZMod L), f r * (((2 * J + 1 / (J + 1)) * f r + J * (f (r + 2) + f (r - 2)) - if r = 1 then f r else 0) - if r = -1 then f r else 0) ≤ 0
  · intro r
    --> r : ZMod L
    by_cases h1 : r = 1
    --> h1 : r = 1
    · rw [h1, if_pos rfl, if_neg ne, show (1 + 2 : ZMod L) = 3 by ring, show (1 - 2 : ZMod L) = -1 by ring, odd]
      --> ⊢ f 1 * ((2 * J + 1 / (J + 1)) * f 1 + J * (f 3 + -f 1) - f 1 - 0) ≤ 0
      linarith
    --> h1 : ¬r = 1
    by_cases h2 : r = -1
    --> h2 : r = -1
    · rw [h2, if_pos rfl, if_neg ne.symm, show (-1 + 2 : ZMod L) = 1 by ring, show (-1 - 2 : ZMod L) = -3 by ring,
        odd, odd]
      --> ⊢ -f 1 * ((2 * J + 1 / (J + 1)) * -f 1 + J * (f 1 + -f 3) - 0 - -f 1) ≤ 0
      linarith
    --> h2 : ¬r = -1
    rw [if_neg h1, if_neg h2]
    --> ⊢ f r * ((2 * J + 1 / (J + 1)) * f r + J * (f (r + 2) + f (r - 2)) - 0 - 0) ≤ 0
    obtain ⟨r, hr, rfl⟩ := sur r
    --> r : ℕ;  hr : r < L;  h1 : ¬↑r = 1;  h2 : ¬↑r = -1
    --> ⊢ f ↑r * ((2 * J + 1 / (J + 1)) * f ↑r + J * (f (↑r + 2) + f (↑r - 2)) - 0 - 0) ≤ 0
    by_cases h : r % 2 = 1
    --> h : r % 2 = 1
    · have a1 : r ≠ 1 := fun e => h1 (by simp [e])
      have a2 : r ≠ L - 1 := fun e => h2 (by rw [m1, e])
      obtain ⟨i, rfl⟩ : ∃ i, r = 2 * i + 3 := ⟨r / 2 - 1, by omega⟩
      --> ⊢ f ↑(2 * i + 3) * ((2 * J + 1 / (J + 1)) * f ↑(2 * i + 3) + J * (f (↑(2 * i + 3) + 2) + f (↑(2 * i + 3) - 2)) - 0 - 0) ≤ 0
      obtain ⟨j, hj⟩ : ∃ j, 2 * k + 1 = i + j + 2 := ⟨2 * k - 1 - i, by omega⟩
      have e (u v : ℕ) (huv : u + v = 2) : f (2 * (i + u) + 1 : ℕ) = t ^ (i + u) - t ^ (j + v) := by
        rw [hf _ (by omega), rel, if_pos (by omega)]
        --> ⊢ t ^ ((2 * (i + u) + 1) / 2) - t ^ (2 * k + 1 - (2 * (i + u) + 1) / 2) = t ^ (i + u) - t ^ (j + v)
        congr 2 <;> omega
      rw [show ((2 * i + 3 : ℕ) : ZMod L) + 2 = (2 * (i + 2) + 1 : ℕ) by push_cast; /-> ⊢ 2 * ↑i + 3 + 2 = 2 * (↑i + 2) + 1 -/ ring,
        show ((2 * i + 3 : ℕ) : ZMod L) - 2 = (2 * (i + 0) + 1 : ℕ) by push_cast; /-> ⊢ 2 * ↑i + 3 - 2 = 2 * (↑i + 0) + 1 -/ ring,
        show 2 * i + 3 = 2 * (i + 1) + 1 by ring, e 0 2 rfl, e 1 1 rfl, e 2 0 rfl]
      --> ⊢ (t ^ (i + 1) - t ^ (j + 1)) * ((2 * J + 1 / (J + 1)) * (t ^ (i + 1) - t ^ (j + 1)) + J * (t ^ (i + 2) - t ^ (j + 0) + (t ^ (i + 0) - t ^ (j + 2))) - 0 - 0) ≤ 0
      refine (mul_eq_zero_of_right _ ?_).le
      --> ⊢ (2 * J + 1 / (J + 1)) * (t ^ (i + 1) - t ^ (j + 1)) + J * (t ^ (i + 2) - t ^ (j + 0) + (t ^ (i + 0) - t ^ (j + 2))) - 0 - 0 = 0
      linear_combination (t ^ i - t ^ j) * t2
    --> h : ¬r % 2 = 1
    · rw [hf _ hr.le, rel, if_neg h, zero_mul]

lemma exists_negative {J h : ℝ} (hJ : 0 < J) (hh : h < 2 * J - 1 + 1 / (J + 1) / 2) (k : ℕ) (hk : 1 ≤ k)
    (hL : L = 4 * k + 4) : ∃ ψ : (ZMod L → Fin 2) → ℝ, 0 < ∑ s, ψ s ^ 2 ∧ ringE J h ψ < 0 := by
  obtain ⟨σ, f, hσ, σ0, f0, f2, f1, hsym, hf⟩ := exists_pair hJ k hk hL
  --> σ f : ZMod L → ℝ;  hσ : ∀ (a : ZMod L), σ (a + 1) = -σ a;  σ0 : σ 0 = 1;  f0 : f 0 = 0;  f2 : f 2 = 0
  --> f1 : f 1 ≠ 0;  hsym : ∀ (a r : ZMod L), σ (a + r) * f (-r) = σ a * f r
  --> hf : ∀ (r : ZMod L), f r * (((2 * J + 1 / (J + 1)) * f r + J * (f (r + 2) + f (r - 2)) - if r = 1 then f r else 0) - if r = -1 then f r else 0) ≤ 0
  have hs (a b : ZMod L) : σ a * f (b - a) = σ b * f (a - b) := by simpa using (hsym a (b - a)).symm
  obtain ⟨ψ, hψ, hz⟩ := exists_lift (fun a b => σ a * f (b - a)) hs
  --> ψ : (ZMod L → Fin 2) → ℝ;  hψ : ∀ (a b : ZMod L), ψ (two a b) = σ a * f (b - a)
  --> hz : ∀ (s : ZMod L → Fin 2), ψ s ≠ 0 → ∃ a b, s = two a b
  have pos : 0 < ∑ s, ψ s ^ 2 :=
    sum_pos' (fun _ _ => sq_nonneg _) ⟨two 0 1, mem_univ _, by rw [hψ, σ0, one_mul, sub_zero]; /-> ⊢ 0 < f 1 ^ 2 -/ positivity⟩
  refine ⟨ψ, pos, lt_of_le_of_lt ?_ (mul_neg_of_neg_of_pos (a := 2 * (h - (2 * J - 1 + 1 / (J + 1) / 2)))
    (by linarith) pos)⟩
  --> ⊢ ringE J h ψ ≤ 2 * (h - (2 * J - 1 + 1 / (J + 1) / 2)) * ∑ s, ψ s ^ 2
  rw [ringE_eq, mul_sum]
  --> ⊢ ∑ s, ψ s * act J h ψ s ≤ ∑ i, 2 * (h - (2 * J - 1 + 1 / (J + 1) / 2)) * ψ i ^ 2
  refine sum_le_sum fun s _ => ?_
  --> s : ZMod L → Fin 2;  x✝ : s ∈ univ
  --> ⊢ ψ s * act J h ψ s ≤ 2 * (h - (2 * J - 1 + 1 / (J + 1) / 2)) * ψ s ^ 2
  by_cases h0 : ψ s = 0
  --> h0 : ψ s = 0
  · simp [h0]
  --> h0 : ¬ψ s = 0
  obtain ⟨a, b, rfl⟩ := hz s h0
  --> a b : ZMod L;  x✝ : two a b ∈ univ;  h0 : ¬ψ (two a b) = 0
  --> ⊢ ψ (two a b) * act J h ψ (two a b) ≤ 2 * (h - (2 * J - 1 + 1 / (J + 1) / 2)) * ψ (two a b) ^ 2
  have hab : a ≠ b := by rintro rfl; /-> x✝ : two a a ∈ univ;  h0 : ¬ψ (two a a) = 0  ⊢ False -/ simp [hψ, f0] at h0
  have d1 : (1 : ZMod L) ≠ 0 := by simpa using cast_inj (L := L) (a := 1) (b := 0) (by omega) (by omega)
  have d2 : (2 : ZMod L) ≠ 0 := by simpa using cast_inj (L := L) (a := 2) (b := 0) (by omega) (by omega)
  have e3 (c : ℝ) : (∑ x, if two a b x = 1 then c else 0) = 2 * c := by
    rw [Fintype.sum_eq_add a b hab (by simp +contextual [two])]
    --> ⊢ ((if two a b a = 1 then c else 0) + if two a b b = 1 then c else 0) = 2 * c
    simp [two, two_mul]
  rw [act, sum_add_distrib, sum_sub_distrib, ← mul_sum, ← mul_sum, ← sum_div, ← sum_div, e3]
  --> ⊢ ψ (two a b) * ((∑ i, (ψ (two a b) - ψ (two a b ∘ ⇑(Equiv.swap i (i + 1))))) / 2 - J * ((∑ i, (ψ (two a b) - ψ (two a b ∘ ⇑(Equiv.swap i (i + 2))))) / 2) + h * (2 * ψ (two a b))) ≤ …
  simp only [two_swap, hψ]
  --> ⊢ σ a * f (b - a) * ((∑ x, (σ a * f (b - a) - σ ((Equiv.swap x (x + 1)) a) * f ((Equiv.swap x (x + 1)) b - (Equiv.swap x (x + 1)) a))) / 2 - J * ((∑ x, (σ a * f (b - a) - σ ((Equiv.swap x (x + 2)) a) * f ((Equiv.swap x (x + 2)) b - (Equiv.swap x (x + 2)) a))) / 2) + h * (2 * (σ a * f (b - a)))) ≤ … * (σ a * f (b - a)) ^ 2
  rw [sum_moves (fun a b => σ a * f (b - a)) hs (by simp [f0]) hab d1,
    sum_moves (fun a b => σ a * f (b - a)) hs (by simp [f0]) hab d2]
  have s1 (a) : σ (a - 1) = -σ a := by have := hσ (a - 1); rw [sub_add_cancel] at this; /-> this : σ a = -σ (a - 1) -/ linarith
  have s2 : σ (a + 2) = σ a := by rw [show a + 2 = a + 1 + 1 by ring, hσ, hσ, neg_neg]
  have s3 : σ (a - 2) = σ a := by rw [show a - 2 = a - 1 - 1 by ring, s1, s1, neg_neg]
  have z1 : (if b = a + 2 then 2 * (σ a * f (b - a)) else 0) = 0 := by simp +contextual [f2]
  have z2 : (if a = b + 2 then 2 * (σ a * f (b - a)) else 0) = 0 := by rw [hs]; /-> ⊢ (if a = b + 2 then 2 * (σ b * f (a - b)) else 0) = 0 -/ simp +contextual [f2]
  have c1 : b = a + 1 ↔ b - a = 1 := by constructor <;> intro e <;> linear_combination e
  have c2 : a = b + 1 ↔ b - a = -1 := by constructor <;> intro e <;> linear_combination -e
  have r1 (d) : b - (a + d) = b - a - d := by ring
  have r2 (d) : b - (a - d) = b - a + d := by ring
  have r3 (d) : b + d - a = b - a + d := by ring
  have r4 (d) : b - d - a = b - a - d := by ring
  rw [z1, z2, r4, r4]
  simp only [c1, c2, r1, r2, r3, hσ, s1, s2, s3]
  --> ⊢ σ a * f (b - a) * (((4 * (σ a * f (b - a)) - -σ a * f (b - a - 1) - -σ a * f (b - a + 1) - σ a * f (b - a + 1) - σ a * f (b - a - 1) - if b - a = 1 then 2 * (σ a * f (b - a)) else 0) - if b - a = -1 then 2 * (σ a * f (b - a)) else 0) / 2 - J * ((4 * (σ a * f (b - a)) - σ a * f (b - a - 2) - σ a * f (b - a + 2) - σ a * f (b - a + 2) - σ a * f (b - a - 2) - 0 - 0) / 2) + h * (2 * (σ a * f (b - a)))) ≤ …
  have := mul_nonpos_of_nonneg_of_nonpos (sq_nonneg (σ a)) (hf (b - a))
  --> this : σ a ^ 2 * (f (b - a) * (((2 * J + 1 / (J + 1)) * f (b - a) + J * (f (b - a + 2) + f (b - a - 2)) - if b - a = 1 then f (b - a) else 0) - if b - a = -1 then f (b - a) else 0)) ≤ 0
  split_ifs at this ⊢ <;> linarith

end Upper

/-- Below the field at which a bound pair of magnons costs nothing, the saturated state is not a ground state. -/
theorem not_claim {b : ℝ} (hJ : 0 < secondNeighbour)
    (hb : -(2 * secondNeighbour - 1 + 1 / (secondNeighbour + 1) / 2) < b) : ¬Claim b := by
  intro H
  --> H : Claim b  ⊢ False
  obtain ⟨k, hk⟩ := Filter.eventually_atTop.1 H
  --> k : ℕ
  --> hk : ∀ (b_1 : ℕ), k ≤ b_1 → ∀ [inst : NeZero b_1] (ψ : (ZMod b_1 → Fin 2) → ℂ), IsState ψ → saturatedEnergy b_1 (-b) ≤ mean (hamiltonian b_1 (-b)) ψ
  obtain ⟨L, hL⟩ : ∃ L, L = 4 * (k + 1) + 4 := ⟨_, rfl⟩
  have : NeZero L := ⟨by omega⟩
  obtain ⟨ψ, pos, neg⟩ := exists_negative (h := -b) hJ (by linarith) (k + 1) (by omega) hL
  --> ψ : (ZMod L → Fin 2) → ℝ;  pos : 0 < ∑ s, ψ s ^ 2;  neg : ringE secondNeighbour (-b) ψ < 0
  obtain ⟨c, hc⟩ : ∃ c : ℝ, c ^ 2 = (∑ s, ψ s ^ 2)⁻¹ := ⟨_, Real.sq_sqrt (by positivity)⟩
  have st : IsState fun s => ((c * ψ s : ℝ) : ℂ) := by
    simp only [IsState, Complex.norm_real, Real.norm_eq_abs, sq_abs, mul_pow, ← mul_sum, hc]
    --> ⊢ (∑ s, ψ s ^ 2)⁻¹ * ∑ i, ψ i ^ 2 = 1
    exact inv_mul_cancel₀ pos.ne'
  have sc (c : ℝ) : ringE secondNeighbour (-b) (fun s => c * ψ s) = c ^ 2 * ringE secondNeighbour (-b) ψ := by
    simp only [ringE_eq, act, mul_sum]
    --> ⊢ ∑ x, ∑ i, c * ψ x * ((c * ψ x - c * ψ (x ∘ ⇑(Equiv.swap i (i + 1)))) / 2 - secondNeighbour * ((c * ψ x - c * ψ (x ∘ ⇑(Equiv.swap i (i + 2)))) / 2) + -b * if x i = 1 then c * ψ x else 0) = ∑ x, ∑ i, c ^ 2 * (ψ x * ((ψ x - ψ (x ∘ ⇑(Equiv.swap i (i + 1)))) / 2 - secondNeighbour * ((ψ x - ψ (x ∘ ⇑(Equiv.swap i (i + 2)))) / 2) + -b * if x i = 1 then ψ x else 0))
    exact sum_congr rfl fun s _ => sum_congr rfl fun x _ => by split_ifs <;> ring
  have h := hk L (by omega) _ st
  --> h : saturatedEnergy L (-b) ≤ mean (hamiltonian L (-b)) fun s => ↑(c * ψ s)
  have h0 := sc 0
  --> h0 : (ringE secondNeighbour (-b) fun s => 0 * ψ s) = 0 ^ 2 * ringE secondNeighbour (-b) ψ
  rw [mean_eq (by omega) _ _ st] at h
  --> h : saturatedEnergy L (-b) ≤ (saturatedEnergy L (-b) + ringE secondNeighbour (-b) fun t => (↑(c * ψ t)).re) + ringE secondNeighbour (-b) fun t => (↑(c * ψ t)).im
  simp only [Complex.ofReal_re, Complex.ofReal_im, sc, hc] at h
  --> h : saturatedEnergy L (-b) ≤ saturatedEnergy L (-b) + (∑ s, ψ s ^ 2)⁻¹ * ringE secondNeighbour (-b) ψ + ringE secondNeighbour (-b) fun t => 0
  simp only [zero_mul] at h0
  --> h0 : (ringE secondNeighbour (-b) fun s => 0) = 0 ^ 2 * ringE secondNeighbour (-b) ψ
  linarith [mul_neg_of_pos_of_neg (inv_pos.2 pos) neg]

end Sat

/-! ## The result -/

/-- Every field above 79/90 saturates all large rings. -/
theorem saturated_above (F : Facts) {b : ℝ} (hb : b < -(79 / 90)) : Claim b :=
  Sat.claim_of_facts F (Sat.small_extra F) (h := 79 / 90) (by unfold secondNeighbour; /-> ⊢ Numerics.j2 = Numerics.j1 * 0.8 -/ linarith [F.2.2.1.1])
    (by linarith [F.2.2.1.2]) (by norm_num [secondNeighbour]) (by norm_num) hb

lemma decimal_eq (m e : ℕ) : (OfScientific.ofScientific m true e : ℝ) = m / 10 ^ e := by
  rw [← Rat.cast_ofScientific]
  change ((Rat.ofScientific m true e : ℚ) : ℝ) = _
  rw [Rat.ofScientific_true_def, Rat.mkRat_eq_div]; simp

lemma lower_decimal {m e : ℕ} (h : Nat.ble (79 * 10 ^ e + 1) (m * 90) = true) (F : Facts) :
    Claim (-OfScientific.ofScientific m true e) := by
  apply saturated_above F
  --> ⊢ -OfScientific.ofScientific m true e < -(79 / 90)
  rw [neg_lt_neg_iff, decimal_eq, div_lt_div_iff₀ (by positivity) (by positivity)]
  --> ⊢ 79 * 10 ^ e < ↑m * 90
  exact_mod_cast Nat.le_of_ble_eq_true h

/-- No field below 79/90 does. -/
theorem unsaturated_below {b : ℝ} (hb : -(79 / 90) < b) : ¬Claim b :=
  Sat.not_claim (by norm_num [secondNeighbour]) (lt_of_le_of_lt (by norm_num [secondNeighbour]) hb)

lemma both_decimals {m e m' e' : ℕ} (h : Nat.ble (79 * 10 ^ e + 1) (m * 90) = true)
    (h' : Nat.ble (m' * 90 + 1) (79 * 10 ^ e') = true) (F : Facts) :
    Claim (-OfScientific.ofScientific m true e) ∧ ¬Claim (-OfScientific.ofScientific m' true e') := by
  refine ⟨lower_decimal h F, unsaturated_below ?_⟩
  --> ⊢ -(79 / 90) < -OfScientific.ofScientific m' true e'
  rw [neg_lt_neg_iff, decimal_eq, div_lt_div_iff₀ (by positivity) (by positivity)]
  --> ⊢ ↑m' * 90 < 79 * 10 ^ e'
  exact_mod_cast Nat.le_of_ble_eq_true h'

theorem main : Facts → Claim (-0.877777777777777777777777…(800000 characters)) ∧ ¬Claim (-0.877777777777777777777777…(800000 characters)) :=
  both_decimals (by decide +kernel) (by decide +kernel)
```
